# Energy of the molecule C₂H₅NO (SMILES CC=NO): bounds proved in Lean

## Problem

I want rigorous lower and upper bounds on the ground-state energy of the molecule C₂H₅NO (SMILES CC=NO), in hartree. It has 32 electrons, whose total spin is free. The Hamiltonian is the nonrelativistic Coulomb one, with fixed point nuclei, and the energy includes their repulsion. The Lean file below gives their positions in bohr.

## Result

The exact value is between -483.233 and -206.789. The bounds differ by 57% of the size of the lower one.

## The claim in Lean 4

```lean
import Mathlib

open MeasureTheory

abbrev Space := EuclideanSpace ℝ (Fin 3)

/-- `N` quantum particles: their masses, their potential energy, and a condition on their wave function. -/
structure Particles (N : ℕ) where
  mass : Fin N → ℝ
  potential : (Fin N → Space) → ℝ
  Allowed : ((Fin N → Space) → ℝ) → Prop

def Particles.IsState {N : ℕ} (S : Particles N) (ψ : (Fin N → Space) → ℝ) : Prop :=
  ContDiff ℝ (⊤ : ℕ∞) ψ ∧ HasCompactSupport ψ ∧ S.Allowed ψ ∧ ∫ x, ψ x ^ 2 = 1

noncomputable def kinetic {N : ℕ} (mass : Fin N → ℝ) (ψ : (Fin N → Space) → ℝ)
    (x : Fin N → Space) : ℝ :=
  ∑ i, ∑ k, fderiv ℝ ψ x (Pi.single i (EuclideanSpace.single k 1)) ^ 2 / (2 * mass i)

noncomputable def Particles.energy {N : ℕ} (S : Particles N) (ψ : (Fin N → Space) → ℝ) : ℝ :=
  ∫ x, (kinetic S.mass ψ x + S.potential x * ψ x ^ 2)

noncomputable def Particles.groundEnergy {N : ℕ} (S : Particles N) : ℝ :=
  sInf (S.energy '' {ψ | S.IsState ψ})

/-- The Pauli principle for electrons, of which the first `up` have spin up and the rest spin down. -/
def Pauli {N : ℕ} (up : ℕ) (ψ : (Fin N → Space) → ℝ) : Prop :=
  ∀ i j : Fin N, i ≠ j → (i.val < up ↔ j.val < up) → ∀ x, ψ (x ∘ Equiv.swap i j) = -ψ x

/-- The Coulomb energy of electrons at `x`, among nuclei given as (charge, position). -/
noncomputable def coulomb {N : ℕ} (nuclei : List (ℝ × Space)) (x : Fin N → Space) : ℝ :=
  ∑ i, ((∑ j ∈ Finset.Iio i, 1 / ‖x i - x j‖) - (nuclei.map fun n => n.1 / ‖x i - n.2‖).sum)

/-- The Coulomb repulsion of the nuclei, with each pair counted once. -/
noncomputable def nuclearRepulsion : List (ℝ × Space) → ℝ
  | [] => 0
  | n :: rest => (rest.map fun m => n.1 * m.1 / ‖n.2 - m.2‖).sum + nuclearRepulsion rest

/-- `N` electrons, `up` of them with spin up, among fixed nuclei. -/
noncomputable def molecule (N up : ℕ) (nuclei : List (ℝ × Space)) : Particles N where
  mass _ := 1
  potential x := coulomb nuclei x + nuclearRepulsion nuclei
  Allowed := Pauli up

/-- The same particles, with a further condition on their wave function. -/
def Particles.restrict {N : ℕ} (S : Particles N) (P : ((Fin N → Space) → ℝ) → Prop) : Particles N :=
  { S with Allowed := fun ψ => S.Allowed ψ ∧ P ψ }

/-- The same particles, with `V` added to their potential energy. -/
def Particles.perturb {N : ℕ} (S : Particles N) (V : (Fin N → Space) → ℝ) : Particles N :=
  { S with potential := fun x => S.potential x + V x }

/-- The energy levels, by the min-max principle. They are counted from 0, with multiplicity. -/
noncomputable def Particles.level {N : ℕ} (S : Particles N) (k : ℕ) : ℝ :=
  sInf {E | ∃ ψ : Fin (k + 1) → (Fin N → Space) → ℝ, ∀ c : Fin (k + 1) → ℝ, ∑ a, c a ^ 2 = 1 →
    S.IsState (∑ a, c a • ψ a) ∧ S.energy (∑ a, c a • ψ a) ≤ E}

noncomputable def mean {N : ℕ} (f ψ : (Fin N → Space) → ℝ) : ℝ :=
  ∫ x, f x * ψ x ^ 2

/-- The value of `A` in the ground state, or its least value if there are several: the lower limit of
`A ψ` as the energy of `ψ` tends to the lowest. -/
noncomputable def Particles.groundValue {N : ℕ} (S : Particles N) (A : ((Fin N → Space) → ℝ) → ℝ) : ℝ :=
  sSup {a | ∃ ε > 0, ∀ ψ, S.IsState ψ → S.energy ψ ≤ S.groundEnergy + ε → a ≤ A ψ}

noncomputable def nuclei : List (ℝ × Space) :=
  [(6, !₂[0, 0.933, 2.778]), (6, !₂[0, -1.264, 1.018]), (7, !₂[0, -1.255, -1.363]),
   (8, !₂[0, 1.102, -2.552]), (1, !₂[0.031, 2.692, 1.719]), (1, !₂[-1.682, 0.872, 3.962]),
   (1, !₂[1.647, 0.838, 4.009]), (1, !₂[0, -3.142, 1.828]), (1, !₂[0.001, 0.693, -4.332])]

noncomputable def quantity : ℝ :=
  (molecule 32 16 nuclei).groundEnergy

def Claim (bound : ℝ) : Prop :=
  bound ≤ quantity
```

## Numerical facts

These assertions were checked in ball arithmetic. The proof assumes them, as the proposition `Facts` about exact real numbers, with their definitions in the namespace `Numerics`. A body of `...` stands for an array in the certificate.

```python
def ex(i:Nat)->Real: ...
def ce(i:Nat,j:Nat)->Real: ...
def b0(i:Nat,j:Nat)->Real: ...
def R(i:Nat)->Real: ...
def kt(i:Nat)->Real: ...
def kc(i:Nat)->Real: ...
def cb(i:Nat,j:Nat)->Real: ...
def ca(i:Nat,j:Nat,k:Nat)->Real: ...
def fc(i:Nat,j:Nat)->Real: ...
def cc(i:Nat)->Real: ...
def mm()->Real: ...
def Z(A:Nat)->Real:
    return 6 if A==0 else 6 if A==1 else 7 if A==2 else 8 if A==3 else 1 if A==4 else 1 if A==5 else 1 if A==6 else 1 if A==7 else 1
def X(A:Nat,k:Nat)->Real:
    return (0 if A==0 else 0 if A==1 else 0 if A==2 else 0 if A==3 else 0.031 if A==4 else -1.682 if A==5 else 1.647 if A==6 else 0 if A==7 else 0.001) if k==0 else (0.933 if A==0 else -1.264 if A==1 else -1.255 if A==2 else 1.102 if A==3 else 2.692 if A==4 else 0.872 if A==5 else 0.838 if A==6 else -3.142 if A==7 else 0.693) if k==1 else (2.778 if A==0 else 1.018 if A==1 else -1.363 if A==2 else -2.552 if A==3 else 1.719 if A==4 else 3.962 if A==5 else 4.009 if A==6 else 1.828 if A==7 else -4.332)
def dn(A:Nat,B:Nat)->Real:
    return sum((X(A,k)-X(B,k))**2 for k in range(3))
def ov(a:Real,b:Real,d:Real)->Real:
    return sqrt(pi/(a+b))**3*exp(-(a*b/(a+b))*d)
def bo(a:Real,d:Real)->Real:
    return 2/sqrt(pi)*sqrt(a)*boys(0,a*d)
def nr()->Real:
    return sum((Z(A)*Z(B)/sqrt(dn(A,B)) if A<B else 0) for A in range(9) for B in range(9))
assert all(0<ex(p) for p in range(82))
def de(p:Nat,q:Nat)->Real:
    return sum((ce(p,k)-ce(q,k))**2 for k in range(3))
@table(82,82)
def S(p:Nat,q:Nat)->Real:
    return ov(ex(p),ex(q),de(p,q))
@table(82,82,3)
def Q(p:Nat,q:Nat,k:Nat)->Real:
    return (ex(p)*ce(p,k)+ex(q)*ce(q,k))/(ex(p)+ex(q))
@table(82,82)
def T(p:Nat,q:Nat)->Real:
    return sum(2*ex(p)*ex(q)*S(p,q)*(1/(2*(ex(p)+ex(q)))+(Q(p,q,k)-ce(p,k))*(Q(p,q,k)-ce(q,k))) for k in range(3))
@table(82,82)
def U(p:Nat,q:Nat)->Real:
    return sum(Z(A)*(S(p,q)*bo(ex(p)+ex(q),sum((Q(p,q,k)-X(A,k))**2 for k in range(3)))) for A in range(9))
@table(16,82)
def gs(i:Nat,p:Nat)->Real:
    return b0(i,p)-sum((sum(b0(i,u)*gs(j,v)*S(u,v) for u in range(82) for v in range(82))/sum(gs(j,u)*gs(j,v)*S(u,v) for u in range(82) for v in range(82))*gs(j,p) if j<i else 0) for j in range(16))
@table(16)
def nn(i:Nat)->Real:
    return sum(gs(i,p)*gs(i,q)*S(p,q) for p in range(82) for q in range(82))
assert all(0<nn(i) for i in range(16))
@table(16,82)
def C(i:Nat,p:Nat)->Real:
    return gs(i,p)/sqrt(nn(i))
@table(82,82)
def P(p:Nat,q:Nat)->Real:
    return sum(C(i,p)*C(i,q) for i in range(16))
def er(p:Nat,q:Nat,u:Nat,v:Nat)->Real:
    return S(p,q)*S(u,v)*bo((ex(p)+ex(q))*(ex(u)+ex(v))/((ex(p)+ex(q))+(ex(u)+ex(v))),sum((Q(p,q,k)-Q(u,v,k))**2 for k in range(3)))
assert show(nr()+2*sum(P(p,q)*(T(p,q)-U(p,q)) for p in range(82) for q in range(82))+sum((2*P(p,q)*P(u,v)-P(p,v)*P(u,q))*er(p,q,u,v) for p in range(82) for q in range(82) for u in range(82) for v in range(82)))<-206.789
assert all(0<kt(k) and 0<=kc(k) and all(0<cb(k,l) and all(0<=ca(k,A,l) for A in range(9)) for l in range(8)) for k in range(26))
assert 0<=mm() and all(0<R(A) and 0<=cc(A) and Z(A)<=10000*cc(A) and all(A==B or (R(A)+R(B))**2<=dn(A,B) for B in range(9)) for A in range(9))
def ww(r:Real)->Real:
    return sum(kc(k)*ov(kt(k),kt(k),r**2) for k in range(26))
def vv(A:Nat,r:Real)->Real:
    return sum(kc(k)*sum(ca(k,A,l)*ov(kt(k),cb(k,l),r**2) for l in range(8)) for k in range(26))
def tt(A:Nat,r:Real)->Real:
    return max(1-r/R(A),0)
def fl(A:Nat,a:Real,b:Real)->Real:
    return sum(min(fc(A,k)*tt(A,a)**(k+2),fc(A,k)*tt(A,b)**(k+2)) for k in range(6))
def fu(A:Nat,a:Real,b:Real)->Real:
    return sum(max(fc(A,k)*tt(A,a)**(k+2),fc(A,k)*tt(A,b)**(k+2)) for k in range(6))
def dc(A:Nat,k:Nat)->Real:
    return -fc(A,k)*(real(k)+2)/R(A)
def dl(A:Nat,a:Real,b:Real)->Real:
    return sum(min(dc(A,k)*tt(A,a)**(k+1),dc(A,k)*tt(A,b)**(k+1)) for k in range(6))
def lo(A:Nat,a:Real,b:Real,d:Real)->Real:
    return dl(A,a,b)/2-max(fl(A,a,b)**2,fu(A,a,b)**2)/2+d+cc(A)+(mm() if b<R(A) else 0)
def gr(i:Nat)->Real:
    return exp(real(i)/100000)-1 if 0<i else 0
@table(9,93001)
def vt(A:Nat,i:Nat)->Real:
    return vv(A,gr(10*i))
def ck(A:Nat,a:Real,b:Real,d:Real)->Real:
    return fl(A,a,b)+min(a*d,b*d)
assert 10000<=gr(930000) and all(Z(A)<=ck(A,gr(i),gr(i+1),lo(A,gr(i),gr(i+1),vt(A,i//10+1))) for i in range(930000) for A in range(9))
assert all(gr(10*(i+1))*ww(gr(10*i))<=1 for i in range(200000)) and sum(kc(k)*sqrt(pi/(kt(k)+kt(k)))**3/(kt(k)*kt(k)/(kt(k)+kt(k))) for k in range(26))<=gr(10*200000)
def dd(k:Nat)->Real:
    return sum(ca(k,A,l)*ca(k,B,j)*ov(cb(k,l),cb(k,j),dn(A,B)) for A in range(9) for l in range(8) for B in range(9) for j in range(8))
assert -483.233<=show(nr()-32*(mm()+sum(cc(A) for A in range(9)))-16*ww(0)-sum(kc(k)*dd(k) for k in range(26))/2)
```

The certificate's arrays, by value or by size: ex: 82; ce: 82 × 3; b0: 16 × 82; R = [1.29, 1.19, 1.19, 1.225, 0.75, 0.75, 0.75, 0.75, 0.6]; kt: 26; kc: 26; cb: 26 × 8; ca: 26 × 9 × 8; fc: 9 × 6; cc: 9; mm = 3.1876027610383817.

The calls to `show` printed:

```text
[-206.7899208057511599597639 +/- 2.19e-12]
[-483.2314352956361716210425 +/- 1.50e-23]
```

## Proof

Comments that start with `-->` or `/->` are Lean's own output: what is new in the first goal and its hypotheses before the next tactic, apart from very long entries. In them, … is a subterm that hasn't changed since that goal or hypothesis was last shown.

```lean
open Numerics Real Finset Filter Topology
noncomputable section
open MeasureTheory
section
variable {α ι:Type*} [MeasureSpace α] {f g:α→ℝ} {a b:ℝ}
structure HI (f:α→ℝ) (a:ℝ):Prop where
 i:Integrable f
 e:∫ x,f x=a
lemma HI.c (h:HI f a) (e:∀x,f x=g x) (k:a=b):HI g b := by rwa [←funext e,←k]
lemma HI.add (h:HI f a) (k:HI g b):HI (fun x=>f x+g x) (a+b) := ⟨h.i.add k.i,by rw [integral_add h.i k.i,h.e,k.e]⟩
lemma HI.sub (h:HI f a) (k:HI g b):HI (fun x=>f x-g x) (a-b) := ⟨h.i.sub k.i,by rw [integral_sub h.i k.i,h.e,k.e]⟩
lemma HI.m (h:HI f a) (c:ℝ):HI (fun x=>c*f x) (c*a) := ⟨h.i.const_mul c,by rw [integral_const_mul,h.e]⟩
lemma HI.s (s:Finset ι) {f:ι→α→ℝ} {a:ι→ℝ} (h:∀i∈s,HI (f i) (a i)):HI (fun x=>∑i∈s,f i x) (∑i∈s,a i) := …  -- left out, as it's much like another proof
lemma HI.p [Fintype ι] [SigmaFinite (volume:Measure α)] {f:ι→α→ℝ} {a:ι→ℝ} (h:∀i,HI (f i) (a i)):HI (fun x:ι→α=>∏i,f i (x i)) (∏i,a i) := …  -- left out, as it's much like another proof
lemma HI.t {β} [MeasureSpace β] (h:HI f a) {e:β≃ᵐα} (m:MeasurePreserving e):HI (fun x=>f (e x)) a :=
 ⟨m.integrable_comp_of_integrable h.i,(m.integral_comp' f).trans h.e⟩
end
macro "sc " i:ident h:ident:tactic=>`(tactic|refine Finset.sum_congr rfl fun $i $h=>?_)
macro "sr":tactic=>`(tactic|((repeat (with_reducible refine Finset.sum_congr rfl fun _ _=>?_));ring1))
lemma sp {f:Fin 3→ℝ→ℝ} {a:Fin 3→ℝ} (h:∀i,HI (f i) (a i)) (A:Space):HI (fun x:Space=>∏i,f i (x i-A i)) (∏i,a i) := by
 have k i:HI (fun x=>f i (x-A i)) (a i):=⟨(h i).i.comp_sub_right _,by rw [integral_sub_right_eq_self,(h i).e]⟩
 exact (HI.p k).t (EuclideanSpace.volume_preserving_symm_measurableEquiv_toLp (Fin 3))
lemma ns (x y:Space):‖x-y‖^2=∑k,(x k-y k)^2 := by simp [EuclideanSpace.norm_sq_eq]
def G (a:ℝ) (A x:Space):=exp (-a*‖x-A‖^2)
lemma g0 {a:ℝ} (h:0<a):HI (fun x:ℝ=>exp (-a*x^2)) √(π/a) := ⟨integrable_exp_neg_mul_sq h,integral_gaussian a⟩
lemma g2 {a:ℝ} (h:0<a) (b c:ℝ):HI (fun x:ℝ=>(x+b)*(x+c)*exp (-a*x^2)) ((1/(2*a)+b*c)*√(π/a)) := …  -- left out, as it's proved elsewhere
lemma Gi {a:ℝ} (h:0<a) (A):HI (G a A) (√(π/a)^3) :=
 (sp (fun _=>g0 h) A).c (fun x=>by simp only [G,ns,mul_sum,exp_sum]) (by rw [prod_const];rfl)
lemma Gm {a:ℝ} (h:0<a) (A:Space) (k) (b c:ℝ):HI (fun x:Space=>(x k-b)*(x k-c)*G a A x) ((1/(2*a)+(A k-b)*(A k-c))*√(π/a)^3) := by
 have z (i:Fin 3):HI (fun x:ℝ=>(if i=k then (x+(A k-b))*(x+(A k-c)) else 1)*exp (-a*x^2)) ((if i=k then 1/(2*a)+(A k-b)*(A k-c) else 1)*√(π/a)):=by
  split_ifs;exact g2 h _ _;simpa only [one_mul] using g0 h
 refine (sp z A).c (fun x=>?_) ?_ <;> rw [prod_mul_distrib]
 · simp only [G,ns,mul_sum,exp_sum];simp
 · rw [prod_const];simp
def md (a b:ℝ) (A B:Space):Space:=WithLp.toLp 2 fun k=>(a*A k+b*B k)/(a+b)
lemma GG {a b:ℝ} (h:0<a+b) (A B x):G a A x*G b B x=G (a*b/(a+b)) B A*G (a+b) (md a b A B) x := by
 simp only [G,←exp_add,ns,md,Fin.sum_univ_three];congr 1;field_simp;ring
lemma Go {a b:ℝ} (h:0<a+b) (A B):HI (fun x=>G a A x*G b B x) (ov a b (‖A-B‖^2)) :=
 ((Gi h _).m _).c (fun x=>(GG h A B x).symm) (mul_comm _ _)
def ker (a d t:ℝ):=(√a/√(a+t^2))^3*exp (-(a*t^2/(a+t^2))*d)
lemma kerI {a:ℝ} (h:0<a) (d):IntegrableOn (ker a d) (Set.Ioi 0) ∧ ∫t in Set.Ioi 0,ker a d t=√a*boys 0 (a*d) := by
 let f (t:ℝ):=t/√(a+t^2)
 have p (t:ℝ):0<a+t^2:=by positivity
 have D t:HasDerivAt f (a/√(a+t^2)^3) t:=by
  have:=sqrt_pos.2 (p t)
  --> this : 0 < √(a + t ^ 2)
  refine ((hasDerivAt_id' t).div (((hasDerivAt_pow 2 t).const_add a).sqrt (p t).ne') this.ne').congr_deriv ?_
  --> ⊢ (1 * √(a + t ^ 2) - t * (↑2 * t ^ (2 - 1) / (2 * √(a + t ^ 2)))) / √(a + t ^ 2) ^ 2 = a / √(a + t ^ 2) ^ 3
  norm_num;field_simp;rw [sq_sqrt (p t).le];/-> ⊢ a + t ^ 2 - t ^ 2 = a -/ ring
 have M:=(strictMono_of_hasDerivAt_pos D fun t=>by positivity).injective.injOn (s:=Set.Ioi 0)
 --> M : Set.InjOn f (Set.Ioi 0)
 have I:f '' Set.Ioi 0=Set.Ioo 0 1:=by
  ext u;constructor
  --> u : ℝ  ⊢ u ∈ f '' Set.Ioi 0 → u ∈ Set.Ioo 0 1
  · rintro ⟨t,ht:0<t,rfl⟩
    --> t : ℝ;  ht : 0 < t  ⊢ f t ∈ Set.Ioo 0 1
    exact ⟨by positivity,(div_lt_one (by positivity)).2 (lt_sqrt_of_sq_lt (by linarith))⟩
  --> u : ℝ  ⊢ u ∈ Set.Ioo 0 1 → u ∈ f '' Set.Ioi 0
  · rintro ⟨u0,u1⟩
    --> u0 : 0 < u;  u1 : u < 1
    have q:0<1-u^2:=by nlinarith
    refine ⟨u*√(a/(1-u^2)),Set.mem_Ioi.2 (by positivity),?_⟩
    --> ⊢ f (u * √(a / (1 - u ^ 2))) = u
    have:a+(u*√(a/(1-u^2)))^2=a/(1-u^2):=by rw [mul_pow,sq_sqrt (by positivity)];field_simp;/-> ⊢ 1 - u ^ 2 + u ^ 2 = 1 -/ ring
    simp only [f,this];/-> ⊢ u * √(a / (1 - u ^ 2)) / √(a / (1 - u ^ 2)) = u -/ field_simp
 let g (u:ℝ):=√a*exp (-(a*d)*u^2)
 have E t:|a/√(a+t^2)^3| • g (f t)=ker a d t:=by
  rw [abs_of_pos (by positivity)];simp only [g,f,_root_.ker,div_pow,sq_sqrt (p t).le,smul_eq_mul]
  --> ⊢ a / √(a + t ^ 2) ^ 3 * (√a * rexp (-(a * d) * (t ^ 2 / (a + t ^ 2)))) = √a ^ 3 / √(a + t ^ 2) ^ 3 * rexp (-(a * t ^ 2 / (a + t ^ 2)) * d)
  rw [pow_succ (√a) 2,sq_sqrt h.le];/-> ⊢ … = a * √a / √(a + t ^ 2) ^ 3 * … -/ ring_nf
 have x:=integrableOn_image_iff_integrableOn_abs_deriv_smul measurableSet_Ioi (fun t _=>(D t).hasDerivWithinAt) M g
 --> x : IntegrableOn g (f '' Set.Ioi 0) volume ↔ IntegrableOn (fun x => |a / √(a + x ^ 2) ^ 3| • g (f x)) (Set.Ioi 0) volume
 have y:=integral_image_eq_integral_abs_deriv_smul measurableSet_Ioi (fun t _=>(D t).hasDerivWithinAt) M g
 --> y : ∫ (x : ℝ) in f '' Set.Ioi 0, g x = ∫ (x : ℝ) in Set.Ioi 0, |a / √(a + x ^ 2) ^ 3| • g (f x)
 simp only [E,I] at x y
 --> x : IntegrableOn g (Set.Ioo 0 1) volume ↔ IntegrableOn (fun x => _root_.ker a d x) (Set.Ioi 0) volume
 --> y : ∫ (x : ℝ) in Set.Ioo 0 1, g x = ∫ (x : ℝ) in Set.Ioi 0, _root_.ker a d x
 refine ⟨x.1 ((by fun_prop:Continuous g).integrableOn_Icc.mono_set Set.Ioo_subset_Icc_self),?_⟩
 --> ⊢ ∫ (t : ℝ) in Set.Ioi 0, _root_.ker a d t = √a * boys 0 (a * d)
 rw [←y];/-> ⊢ ∫ (x : ℝ) in Set.Ioo 0 1, g x = √a * boys 0 (a * d) -/ simp [g,boys,integral_const_mul,intervalIntegral.integral_of_le,integral_Ioc_eq_integral_Ioo]
lemma cou {α} [MeasureSpace α] [SigmaFinite (volume:Measure α)] {F r:α→ℝ} {a d K:ℝ} (h:0<a) (mF:Measurable F) (mr:Measurable r) (p:∀x,0≤F x) (z:∀ᵐx,0<r x)
 (H:∀t,HI (fun x=>F x*exp (-t^2*r x^2)) (K*ker a d t)):HI (fun x=>F x/r x) (K*bo a d) := by
 have I:Integrable (Function.uncurry fun (t:ℝ) x=>F x*exp (-t^2*r x^2)) ((volume.restrict (Set.Ioi 0)).prod volume):=by
  refine (integrable_prod_iff (Measurable.aestronglyMeasurable (by fun_prop))).2 ⟨.of_forall fun t=>(H t).i,?_⟩
  --> ⊢ Integrable (fun x => ∫ (y : α), ‖Function.uncurry (fun t x => F x * rexp (-t ^ 2 * r x ^ 2)) (x, y)‖) (volume.restrict (Set.Ioi 0))
  simp only [Function.uncurry,norm_mul,norm_of_nonneg (p _),norm_of_nonneg (exp_nonneg _),(H _).e]
  --> ⊢ Integrable (fun x => K * _root_.ker a d x) (volume.restrict (Set.Ioi 0))
  exact (kerI h d).1.const_mul K
 have e:(fun x=>2/√π*∫t in Set.Ioi (0:ℝ),F x*exp (-t^2*r x^2))=ᵐ[volume]fun x=>F x/r x:=by
  filter_upwards [z] with x hx
  --> x : α;  hx : 0 < r x  ⊢ 2 / √π * ∫ (t : ℝ) in Set.Ioi 0, F x * rexp (-t ^ 2 * r x ^ 2) = F x / r x
  simp only [show ∀t:ℝ,-t^2*r x^2= -(r x^2)*t^2 from fun t=>by ring]
  --> ⊢ 2 / √π * ∫ (t : ℝ) in Set.Ioi 0, F x * rexp (-r x ^ 2 * t ^ 2) = F x / r x
  rw [integral_const_mul,integral_gaussian_Ioi,sqrt_div pi_pos.le,sqrt_sq hx.le];/-> ⊢ 2 / √π * (F x * (√π / r x / 2)) = F x / r x -/ field_simp
 refine ⟨(I.integral_prod_right.const_mul _).congr e,?_⟩
 --> ⊢ ∫ (x : α), F x / r x = K * bo a d
 rw [←integral_congr_ae e,integral_const_mul,←integral_integral_swap I]
 --> ⊢ 2 / √π * ∫ (x : ℝ) in Set.Ioi 0, ∫ (y : α), F y * rexp (-x ^ 2 * r y ^ 2) = K * bo a d
 simp only [(H _).e];rw [integral_const_mul,(kerI h d).2,bo];/-> ⊢ 2 / √π * (K * (√a * boys 0 (a * d))) = K * (2 / √π * √a * boys 0 (a * d)) -/ ring
lemma an (B:Space):∀ᵐx:Space,0<‖x-B‖ := by simp [ae_iff,sub_eq_zero]
lemma C1 {a:ℝ} (h:0<a) (A B):HI (fun x=>G a A x/‖x-B‖) (√(π/a)^3*bo a (‖A-B‖^2)) := by
 refine cou h (by unfold G;fun_prop) (by fun_prop) (fun _=>exp_nonneg _) (an B) fun t=>(Go (a:=a) (b:=t^2) (by positivity) A B).c (fun _=>rfl) ?_
 simp only [ov,_root_.ker,sqrt_div pi_pos.le];field_simp
lemma C2 {a b:ℝ} (h:0<a) (k:0<b) (A B):HI (fun x:Space×Space=>G a A x.1*G b B x.2/‖x.1-x.2‖) (√(π/a)^3*√(π/b)^3*bo (a*b/(a+b)) (‖A-B‖^2)) := …  -- left out, as it's proved elsewhere
lemma pair {n} {i j:Fin (n+2)} (ne:j≠i) {f:Fin (n+2)→Space→ℝ} {c:Fin (n+2)→ℝ} (h:∀k,HI (f k) (c k)) {v} (H:HI (fun x:Space×Space=>f i x.1*f j x.2/‖x.1-x.2‖) v):
 HI (fun x:Fin (n+2)→Space=>(∏k,f k (x k))/‖x i-x j‖) (v*∏k,if k=i∨k=j then 1 else c k) := by
 obtain ⟨j,rfl⟩:=Fin.exists_succAbove_eq ne
 --> j : Fin (n + 1);  ne : i.succAbove j ≠ i
 --> H : HI (fun x => f i x.1 * f (i.succAbove j) x.2 / ‖x.1 - x.2‖) v
 --> ⊢ HI (fun x => (∏ k, f k (x k)) / ‖x i - x (i.succAbove j)‖) (v * ∏ k, if k = i ∨ k = i.succAbove j then 1 else c k)
 have p:=HI.p fun k=>h (i.succAbove (j.succAbove k))
 --> p : HI (fun x => ∏ i_1, f (i.succAbove (j.succAbove i_1)) (x i_1)) (∏ i_1, c (i.succAbove (j.succAbove i_1)))
 have q:=HI.mk (α:=(Space×Space)×(Fin n→Space)) (H.i.mul_prod p.i) ((integral_prod_mul (fun x:Space×Space=>f i x.1*f (i.succAbove j) x.2/‖x.1-x.2‖) (fun x:Fin n→Space=>∏k,f (i.succAbove (j.succAbove k)) (x k))).trans (congrArg₂ (·*·) H.e p.e))
 --> q : HI (fun z => f i z.1.1 * f (i.succAbove j) z.1.2 / ‖z.1.1 - z.1.2‖ * ∏ i_1, f (i.succAbove (j.succAbove i_1)) (z.2 i_1)) (v * ∏ i_1, c (i.succAbove (j.succAbove i_1)))
 have r:=((q.t (volume_preserving_prodAssoc.symm _)).t (e:=(MeasurableEquiv.refl Space).prodCongr (MeasurableEquiv.piFinSuccAbove (fun _=>Space) j)) ((MeasurePreserving.id volume).prod (volume_preserving_piFinSuccAbove (fun _=>Space) j))).t (volume_preserving_piFinSuccAbove (fun _=>Space) i)
 refine r.c (fun x=>?_) ?_ <;> rw [Fin.prod_univ_succAbove _ i,Fin.prod_univ_succAbove _ j]
 --> x : Fin (n + 1 + 1) → Space  ⊢ (long)
 · rw [←mul_assoc,mul_div_right_comm (_*_)];rfl
 --> ⊢ v * ∏ i_1, c (i.succAbove (j.succAbove i_1)) = v * ((if i = i ∨ i = i.succAbove j then 1 else c i) * ((if i.succAbove j = i ∨ i.succAbove j = i.succAbove j then 1 else c (i.succAbove j)) * ∏ i_1, if i.succAbove (j.succAbove i_1) = i ∨ i.succAbove (j.succAbove i_1) = i.succAbove j then 1 else c (i.succAbove (j.succAbove i_1))))
 · simp
abbrev Cf:=Fin 32→Space
lemma dom {w g:Cf→ℝ} (h:Integrable fun x:Cf=>(∏k,G 1 0 (x k))/w x) (c:Continuous g) (s:HasCompactSupport g):Integrable fun x=>g x/w x := by
 have p (x:Cf):∏k,G 1 0 (x k)≠0:=prod_ne_zero_iff.2 fun _ _=>exp_ne_zero _
 have k:Continuous fun x:Cf=>g x*(∏k,G 1 0 (x k))⁻¹:=c.mul (Continuous.inv₀ (by unfold G;fun_prop) p)
 obtain ⟨b,hb⟩:=k.bounded_above_of_compact_support s.mul_right
 --> b : ℝ;  hb : ∀ (x : Cf), ‖g x * (∏ k, G 1 0 (x k))⁻¹‖ ≤ b
 exact (h.mul_bdd k.aestronglyMeasurable (.of_forall hb)).congr (.of_forall fun x=>by have:=p x;dsimp only;/-> x : Cf;  this : ∏ k, G 1 0 (x k) ≠ 0  ⊢ (∏ k, G 1 0 (x k)) / w x * (g x * (∏ k, G 1 0 (x k))⁻¹) = g x / w x -/ field_simp)
lemma I1 {g:Cf→ℝ} (c:Continuous g) (s:HasCompactSupport g) (i A):Integrable fun x=>g x/‖x i-A‖ := by
 refine dom ?_ c s
 --> ⊢ Integrable (fun x => (∏ k, G 1 0 (x k)) / ‖x i - A‖) volume
 have h (k:Fin 32):Integrable fun x=>G 1 0 x/(if k=i then ‖x-A‖ else 1):=by
  split_ifs;exact (C1 one_pos _ _).i;/-> h✝ : ¬k = i  ⊢ Integrable (fun x => G 1 0 x / 1) volume -/ simpa using (Gi one_pos 0).i
 simpa using (HI.p fun k=>HI.mk (h k) rfl).i
lemma I2 {g:Cf→ℝ} (c:Continuous g) (s:HasCompactSupport g) {i j} (h:j≠i):Integrable fun x=>g x/‖x i-x j‖ :=
 dom (pair (n:=30) h (fun _=>Gi one_pos 0) (C2 one_pos one_pos 0 0)).i c s
def XX (A:ℕ):Space:=WithLp.toLp 2 fun k=>X A k
lemma dnE (A B):dn A B=‖XX A-XX B‖^2 := by rw [ns,dn,sum_range];/-> ⊢ ∑ i, (X A ↑i - X B ↑i) ^ 2 = ∑ k, ((XX A).ofLp k - (XX B).ofLp k) ^ 2 -/ rfl
lemma nuc:nuclei=(List.range 9).map fun A=>(Z A,XX A) := by
 simp [nuclei,List.range_succ,Z,XX,X,funext_iff,Fin.forall_fin_succ]
abbrev Mo:=molecule 32 16 nuclei
lemma pot (x:Cf):Mo.potential x=∑i,(∑j∈Iio i,1/‖x i-x j‖-∑A∈range 9,Z A/‖x i-XX A‖)+nr := by
 change coulomb _ _+nuclearRepulsion _=_
 --> ⊢ coulomb nuclei x + nuclearRepulsion nuclei = …
 rw [nuc];refine congrArg₂ _ rfl ?_
 --> ⊢ nuclearRepulsion (List.map (fun A => (Z A, XX A)) (List.range 9)) = nr
 simp [nr,dnE,List.range_succ,nuclearRepulsion,sum_range_succ,add_assoc]
lemma potI {g:Cf→ℝ} {n} {a:Fin 32→Fin 32→ℝ} {b:Fin 32→ℕ→ℝ} (h:HI g n) (p:∀i j,j≠i→HI (fun x=>g x/‖x i-x j‖) (a i j)) (q:∀i A,HI (fun x=>g x/‖x i-XX A‖) (b i A)):
 HI (fun x=>Mo.potential x*g x) (∑i,(∑j∈Iio i,a i j-∑A∈range 9,Z A*b i A)+nr*n) := by
 refine ((HI.s univ fun i _=>(HI.s (Iio i) fun j k=>p i j (mem_Iio.1 k).ne).sub (HI.s (range 9) fun A _=>(q i A).m (Z A))).add (h.m nr)).c (fun x=>?_) rfl
 --> x : Cf
 --> ⊢ ∑ i, (∑ i_1 < i, g x / ‖x i - x i_1‖ - ∑ i_1 ∈ range 9, Z i_1 * (g x / ‖x i - XX i_1‖)) + nr * g x = Mo.potential x * g x
 simp only [pot,add_mul,sum_mul,sub_mul,div_mul_eq_mul_div,one_mul,mul_div_assoc]
lemma tri (f:Fin 32→Fin 32→ℝ) (h:∀i j,f i j=f j i):∑i,∑j,f i j=2*∑i,∑j∈Iio i,f i j+∑i,f i i := …  -- left out, as it's much like another proof
def ee (i:Fin 32) (k:Fin 3):Cf:=Pi.single i (EuclideanSpace.single k 1)
lemma kin (f:Cf→ℝ) (x):kinetic Mo.mass f x=∑i,∑k,fderiv ℝ f x (ee i k)^2/2 := by simp [kinetic,molecule,ee]
lemma sqS {f:Cf→ℝ} (s:HasCompactSupport f):HasCompactSupport fun x=>f x^2 := s.comp_left (g:=fun x:ℝ=>x^2) (by simp)
lemma nd (x A:Space) (k):HasDerivAt (fun t:ℝ=>‖x+t•EuclideanSpace.single k 1-A‖^2) (2*(x k-A k)) 0 := by
 refine ((((hasDerivAt_id' (0:ℝ)).smul_const (EuclideanSpace.single k (1:ℝ))).const_add x).sub_const A).norm_sq.congr_deriv ?_
 simp [EuclideanSpace.inner_single_right]
lemma dct {f:ℝ→Cf→ℝ} {g b:Cf→ℝ} (i:Integrable b) (m:∀e,0<e→AEStronglyMeasurable (f e)) (h:∀e,0<e→e<1→∀ᵐx,|f e x|≤b x) (c:∀ᵐx,ContinuousAt (f · x) 0∧f 0 x=g x):Tendsto (fun e=>∫x,f e x) (𝓝[>]0) (𝓝 (∫x,g x)) := by
 have E:∀ᶠe:ℝ in 𝓝[>]0,0<e∧e<1:=Ioo_mem_nhdsGT one_pos
 exact tendsto_integral_filter_of_dominated_convergence b (E.mono fun e k=>m e k.1) (E.mono fun e k=>h e k.1 k.2) i (c.mono fun x k=>k.2 ▸ k.1.tendsto.mono_left nhdsWithin_le_nhds)
abbrev Pm:=Equiv.Perm (Fin 32)
def HH:Subgroup Pm where
 carrier:={s|∀i,(s i).val<16↔i.val<16}
 one_mem':=fun _=>Iff.rfl
 mul_mem':=fun a b i=>(a _).trans (b i)
 inv_mem':=fun {s} a i=>by simpa using (a (s⁻¹ i)).symm
@[irreducible] instance fH:Fintype HH:=Fintype.ofFinite _
def sg (s:HH):ℝ:=((Equiv.Perm.sign s.1:ℤ):ℝ)
lemma sg2 (s):sg s*sg s=1 := by unfold sg;/-> ⊢ ↑↑(Equiv.Perm.sign ↑s) * ↑↑(Equiv.Perm.sign ↑s) = 1 -/ rcases Int.units_eq_one_or (Equiv.Perm.sign s.1) with h|h <;> simp [h]
abbrev sm (i j:Fin 32):Prop:=i.val<16↔j.val<16
def sw {i j} (h:sm i j):HH:=⟨Equiv.swap i j,fun k=>by unfold sm at h;/-> h : ↑i < 16 ↔ ↑j < 16  ⊢ ↑((Equiv.swap i j) k) < 16 ↔ ↑k < 16 -/ grind⟩
lemma sgw {i j} (h:sm i j) (n:i≠j) (s):sg (s*sw h)= -sg s := by simp [sg,sw,n]
lemma swa {i j} (h:sm i j) (s:HH) (k):(s*sw h).1 k=s.1 (Equiv.swap i j k):=rfl
lemma he (s t:HH):s=t↔∀k,s.1 k=t.1 k := by rw [Subtype.ext_iff,Equiv.ext_iff]
def SL (f:Fin 32→Space→ℝ) (x:Cf):=∑s:HH,sg s*∏k,f (s.1 k) (x k)
lemma SLp (f):Pauli 16 (SL f) := by
 intro i j n h x
 --> i j : Fin 32;  n : i ≠ j;  h : ↑i < 16 ↔ ↑j < 16;  x : Fin 32 → Space
 --> ⊢ SL f (x ∘ ⇑(Equiv.swap i j)) = -SL f x
 unfold SL;rw [←Equiv.sum_comp (Equiv.mulRight (sw h)),←sum_neg_distrib];sc s hs
 --> s : ↥HH;  hs : s ∈ univ
 --> ⊢ sg ((Equiv.mulRight (sw h)) s) * ∏ k, f (↑((Equiv.mulRight (sw h)) s) k) ((x ∘ ⇑(Equiv.swap i j)) k) = -(sg s * ∏ k, f (↑s k) (x k))
 simp only [Equiv.coe_mulRight,sgw h n,swa,Function.comp,neg_mul]
 --> ⊢ -(sg s * ∏ k, f (↑s ((Equiv.swap i j) k)) (x ((Equiv.swap i j) k))) = -(sg s * ∏ k, f (↑s k) (x k))
 rw [Equiv.prod_comp (Equiv.swap i j) fun k=>f (s.1 k) (x k)]
lemma sqI {F:HH→Cf→ℝ} {w:Cf→ℝ} {v:HH→HH→ℝ} (h:∀s t,HI (fun x=>F s x*F t x/w x) (v s t)):HI (fun x=>(∑s,sg s*F s x)^2/w x) (∑s,∑t,sg s*sg t*v s t) :=
 (HI.s univ fun s _=>HI.s univ fun t _=>(h s t).m (sg s*sg t)).c (fun x=>by rw [sq,sum_mul_sum];simp only [sum_div];sr) rfl
def ON (f:Fin 32→Space→ℝ):=∀(s t:HH) k,HI (fun x=>f (s.1 k) x*f (t.1 k) x) (if s.1 k=t.1 k then 1 else 0)
lemma S1 {f} (o:ON f) (i) {g:Fin 32→Space→ℝ} {w:Space→ℝ} {v:Fin 32→Fin 32→ℝ} (h:∀a b,HI (fun x=>g a x*g b x/w x) (v a b)):
 HI (fun x:Cf=>(∑s:HH,sg s*∏k,(if k=i then g else f) (s.1 k) (x k))^2/w (x i)) (∑s:HH,v (s.1 i) (s.1 i)) := by
 refine (sqI (v:=fun s t=>if s=t then v (s.1 i) (s.1 i) else 0) fun s t=>?_).c (fun _=>rfl) (by simp [sg2])
 --> s t : ↥HH
 --> ⊢ HI (fun x => ((∏ k, …) * ∏ k, (if k = i then g else f) (↑t k) (x k)) / w (x i)) (if s = t then v (↑s i) (↑s i) else 0)
 have z k:HI (fun x=>(if k=i then g else f) (s.1 k) x*(if k=i then g else f) (t.1 k) x/(if k=i then w x else 1)) (if k=i then v (s.1 k) (t.1 k) else if s.1 k=t.1 k then 1 else 0):=by
  by_cases e:k=i <;> simp only [e,if_true,if_false,div_one];exact h _ _;/-> e : ¬k = i  ⊢ HI (fun x => f (↑s k) x * f (↑t k) x) (if ↑s k = ↑t k then 1 else 0) -/ exact o s t k
 refine (HI.p z).c (fun x=>by simp [prod_mul_distrib]) ?_
 --> ⊢ (∏ i_1, if i_1 = i then v (↑s i_1) (↑t i_1) else if ↑s i_1 = ↑t i_1 then 1 else 0) = if s = t then v (↑s i) (↑s i) else 0
 by_cases e:s=t
 --> e : s = t
 · simp [e]
 --> e : ¬s = t
 obtain ⟨k,a,b⟩:∃k,k≠i∧s.1 k≠t.1 k:=by
  rw [he] at e;obtain ⟨k,hk⟩:=t.1.surjective (s.1 i)
  --> e : ¬∀ (k : Fin 32), ↑s k = ↑t k;  k : Fin 32;  hk : ↑t k = ↑s i
  have:=@Equiv.injective _ _ s.1 k i;/-> this : ↑s k = ↑s i → k = i -/ grind
 rw [if_neg e];/-> ⊢ (∏ i_1, if i_1 = i then v (↑s i_1) (↑t i_1) else if ↑s i_1 = ↑t i_1 then 1 else 0) = 0 -/ exact prod_eq_zero (mem_univ k) (by simp [a,b])
lemma S2 {f} (o:ON f) {v:Fin 32→Fin 32→Fin 32→Fin 32→ℝ} (h:∀a b c d,HI (fun x:Space×Space=>f a x.1*f b x.1*(f c x.2*f d x.2)/‖x.1-x.2‖) (v a b c d)) (i j) (n:j≠i):
 HI (fun x=>SL f x^2/‖x i-x j‖) (∑s:HH,(v (s.1 i) (s.1 i) (s.1 j) (s.1 j)-if sm (s.1 i) (s.1 j) then v (s.1 i) (s.1 j) (s.1 j) (s.1 i) else 0)) := by
 refine (sqI (F:=fun s x=>∏k,f (s.1 k) (x k)) (w:=fun x=>‖x i-x j‖) fun s t=>(pair (n:=30) n (o s t) (h _ _ _ _)).c (fun x=>by rw [prod_mul_distrib]) rfl).c (fun _=>rfl) ?_
 --> ⊢ ∑ s, ∑ t, sg s * sg t * (v (↑s i) (↑t i) (↑s j) (↑t j) * ∏ k, if k = i ∨ k = j then 1 else if ↑s k = ↑t k then 1 else 0) = ∑ s, …
 sc s hs
 --> s : ↥HH;  hs : s ∈ univ  ⊢ … = v (↑s i) (↑s i) (↑s j) (↑s j) - …
 have z (t:HH) (a:t≠s) (b:¬∀k,t.1 k=s.1 (Equiv.swap i j k)):(∏k,if k=i∨k=j then (1:ℝ) else if s.1 k=t.1 k then 1 else 0)=0:=by
  by_contra c
  --> c : ¬(∏ k, if k = i ∨ k = j then 1 else if ↑s k = ↑t k then 1 else 0) = 0  ⊢ False
  have e k:k=i∨k=j∨s.1 k=t.1 k:=by have:=prod_ne_zero_iff.1 c k (mem_univ _);/-> this : (if k = i ∨ k = j then 1 else if ↑s k = ↑t k then 1 else 0) ≠ 0 -/ grind
  have u k:t.1 k=s.1 i∨t.1 k=s.1 j∨t.1 k=s.1 k:=by
   obtain ⟨l,hl⟩:=s.1.surjective (t.1 k);have:=e l;have:=@Equiv.injective _ _ t.1 k l;/-> l : Fin 32;  hl : ↑s l = ↑t k;  this✝ : l = i ∨ l = j ∨ ↑s l = ↑t l;  this : ↑t k = ↑t l → k = l -/ grind
  rw [Ne,he] at a;have:=u i;have:=u j;have:=t.1.injective.ne n;clear u c h;/-> a : ¬∀ (k : Fin 32), ↑t k = ↑s k;  this✝¹ : ↑t i = ↑s i ∨ ↑t i = ↑s j ∨ ↑t i = ↑s i;  this✝ : ↑t j = ↑s i ∨ ↑t j = ↑s j ∨ ↑t j = ↑s j;  this : ↑t j ≠ ↑t i -/ grind
 have q:sm (s.1 i) (s.1 j)↔sm i j:=iff_congr (s.2 i) (s.2 j)
 by_cases m:sm i j
 --> m : sm i j
 · rw [if_pos (q.2 m),Fintype.sum_eq_add s (s*sw m) (fun e=>n (by have:=(he _ _).1 e j;rw [swa] at this;simpa using this)) (fun t k=>by rw [z t k.1 fun e=>k.2 ((he _ _).2 e)];/-> t : ↥HH;  k : t ≠ s ∧ t ≠ s * sw m  ⊢ sg s * sg t * (v (↑s i) (↑t i) (↑s j) (↑t j) * 0) = 0 -/ simp)]
   --> ⊢ sg s * sg s * (v (↑s i) (↑s i) (↑s j) (↑s j) * ∏ k, if k = i ∨ k = j then 1 else if ↑s k = ↑s k then 1 else 0) + sg s * sg (s * sw m) * (v (↑s i) (↑(s * sw m) i) (↑s j) (↑(s * sw m) j) * ∏ k, if k = i ∨ k = j then 1 else if ↑s k = ↑(s * sw m) k then 1 else 0) = v (↑s i) (↑s i) (↑s j) (↑s j) - v (↑s i) (↑s j) (↑s j) (↑s i)
   rw [prod_eq_one (by simp),prod_eq_one (fun k _=>by rw [swa];clear z;/-> k : Fin (30 + 2);  x✝ : k ∈ univ  ⊢ (if k = i ∨ k = j then 1 else if ↑s k = ↑s ((Equiv.swap i j) k) then 1 else 0) = 1 -/ grind)]
   --> ⊢ sg s * sg s * (v (↑s i) (↑s i) (↑s j) (↑s j) * 1) + sg s * sg (s * sw m) * (… * 1) = …
   simp only [swa,sgw m n.symm];/-> ⊢ … + sg s * -sg s * (v (↑s i) (↑s ((Equiv.swap i j) i)) (↑s j) (↑s ((Equiv.swap i j) j)) * 1) = … -/ simp [sg2,sub_eq_add_neg]
 --> m : ¬sm i j
 · rw [if_neg (mt q.1 m),Fintype.sum_eq_single s fun t k=>by rw [z t k fun e=>m (by have:=t.2 i;rw [e,Equiv.swap_apply_left] at this;exact this.symm.trans (s.2 j))];/-> t : ↥HH;  k : t ≠ s  ⊢ sg s * sg t * (v (↑s i) (↑t i) (↑s j) (↑t j) * 0) = 0 -/ simp]
   --> ⊢ sg s * sg s * (v (↑s i) (↑s i) (↑s j) (↑s j) * ∏ k, if k = i ∨ k = j then 1 else if ↑s k = ↑s k then 1 else 0) = v (↑s i) (↑s i) (↑s j) (↑s j) - 0
   simp [sg2]
def CE (p:ℕ):Space:=WithLp.toLp 2 fun k=>ce p k
def bg (p:ℕ):=G (ex p) (CE p)
def dg (k:Fin 3) (p:ℕ) (x:Space):= -2*ex p*(x k-ce p k)*bg p x
def lc (g:ℕ→Space→ℝ) (a:Fin 32) (x:Space):=∑p∈range 82,C (a.val%16) p*g p x
def bi (M:ℕ→ℕ→ℝ) (a b:ℕ→ℝ):=∑p∈range 82,∑q∈range 82,a p*b q*M p q
lemma lcI {g:ℕ→Space→ℝ} {w:Space→ℝ} {M:ℕ→ℕ→ℝ} (h:∀p∈range 82,∀q∈range 82,HI (fun x=>g p x*g q x/w x) (M p q)) (a b):HI (fun x=>lc g a x*lc g b x/w x) (bi M (C (a.val%16)) (C (b.val%16))) :=
 (HI.s _ fun p u=>HI.s _ fun q v=>(h p u q v).m (C (a.val%16) p*C (b.val%16) q)).c (fun x=>by rw [lc,lc,sum_mul_sum];simp only [sum_div];sr) rfl
lemma deE (p q):de p q=‖CE p-CE q‖^2 := by rw [ns,de,sum_range];rfl
lemma bis (a b):bi S a b=bi S b a := by
 unfold bi;rw [sum_comm];sc p h;sc q k
 --> p : ℕ;  h : p ∈ range 82;  q : ℕ;  k : q ∈ range 82  ⊢ a q * b p * S q p = b p * a q * S p q
 simp only [S,ov,deE];rw [norm_sub_rev,add_comm,mul_comm (ex q)];/-> ⊢ a q * b p * (√(π / (ex p + ex q)) ^ 3 * rexp (-(ex p * ex q / (ex p + ex q)) * ‖CE p - CE q‖ ^ 2)) = b p * a q * (√(π / (ex p + ex q)) ^ 3 * rexp (-(ex p * ex q / (ex p + ex q)) * ‖CE p - CE q‖ ^ 2)) -/ ring
lemma ort (F:Facts) (i):i<16→∀j< i,bi S (gs i) (gs j)=0 := by
 induction i using Nat.strong_induction_on with | _ i ih=>
 --> ih : ∀ m < i, m < 16 → ∀ j < m, bi S (gs m) (gs j) = 0
 intro h j hj
 --> h : i < 16;  j : ℕ;  hj : j < i
 let c l:=if l< i then bi S (b0 i) (gs l)/nn l else 0
 have e p:gs i p=b0 i p-∑l∈range 16,c l*gs l p:=by rw [gs];/-> ⊢ (b0 i p - ∑ j ∈ range 16, if j < i then ((∑ u ∈ range 82, ∑ v ∈ range 82, b0 i u * gs j v * S u v) / ∑ u ∈ range 82, ∑ v ∈ range 82, gs j u * gs j v * S u v) * gs j p else 0) = … -/ simp only [c,ite_mul,zero_mul,bi,nn]
 have:bi S (gs i) (gs j)=bi S (b0 i) (gs j)-∑l∈range 16,c l*bi S (gs l) (gs j):=by
  simp only [bi,e,sub_mul,sum_sub_distrib,sum_mul,mul_sum,mul_assoc,sum_comm (s:=range 16) (t:=range 82)]
 rw [this,sum_eq_single_of_mem j (mem_range.2 (by omega))]
 --> ⊢ bi S (b0 i) (gs j) - c j * bi S (gs j) (gs j) = 0
 · simp only [c,if_pos hj];/-> ⊢ bi S (b0 i) (gs j) - bi S (b0 i) (gs j) / nn j * bi S (gs j) (gs j) = 0 -/ exact sub_eq_zero.2 (div_mul_cancel₀ _ (F.2.1 j (by omega)).ne').symm
 --> ⊢ ∀ b ∈ range 16, b ≠ j → c b * bi S (gs b) (gs j) = 0
 intro l _ n
 --> l : ℕ;  a✝ : l ∈ range 16;  n : l ≠ j  ⊢ c l * bi S (gs l) (gs j) = 0
 by_cases k:l< i
 --> k : l < i
 · rcases n.lt_or_gt with a|a
   --> a : l < j
   · rw [bis,ih j hj (by omega) l a,mul_zero]
   --> a : j < l
   · rw [ih l k (by omega) j a,mul_zero]
 --> k : ¬l < i
 · simp [c,k]
lemma ep (F:Facts) {p q} (h:p∈range 82) (k:q∈range 82):0<ex p+ex q:=add_pos (F.1 p (mem_range.1 h)) (F.1 q (mem_range.1 k))
lemma ovI (F:Facts) (a b):HI (fun x=>lc bg a x*lc bg b x/1) (if a.val%16=b.val%16 then 1 else 0) := by
 refine (lcI (M:=S) (w:=fun _=>1) (fun p h q k=>by simpa only [div_one,S,deE,bg] using Go (ep F h k) (CE p) (CE q)) a b).c (fun _=>rfl) ?_
 --> ⊢ bi S (C (↑a % 16)) (C (↑b % 16)) = if ↑a % 16 = ↑b % 16 then 1 else 0
 have e i j:bi S (C i) (C j)=bi S (gs i) (gs j)/(√(nn i)*√(nn j)):=by simp only [bi,C,sum_div];/-> ⊢ ∑ p ∈ range 82, ∑ q ∈ range 82, gs i p / √(nn i) * (gs j q / √(nn j)) * S p q = ∑ x ∈ range 82, ∑ i_1 ∈ range 82, gs i x * gs j i_1 * S x i_1 / (√(nn i) * √(nn j)) -/ sr
 rw [e];split_ifs with h
 --> h : ↑a % 16 = ↑b % 16  ⊢ bi S (gs (↑a % 16)) (gs (↑b % 16)) / (√(nn (↑a % 16)) * √(nn (↑b % 16))) = 1
 · have:=F.2.1 (b.val%16) (by omega);rw [h,mul_self_sqrt this.le];/-> this : 0 < nn (↑b % 16)  ⊢ bi S (gs (↑b % 16)) (gs (↑b % 16)) / nn (↑b % 16) = 1 -/ exact div_self this.ne'
 --> h : ¬↑a % 16 = ↑b % 16
 --> ⊢ bi S (gs (↑a % 16)) (gs (↑b % 16)) / (√(nn (↑a % 16)) * √(nn (↑b % 16))) = 0
 rcases Ne.lt_or_gt h with h|h
 --> h : ↑a % 16 < ↑b % 16
 · rw [bis,ort F _ (by omega) _ h,zero_div]
 --> h : ↑b % 16 < ↑a % 16
 · rw [ort F _ (by omega) _ h,zero_div]
lemma onF (F:Facts):ON (lc bg) := fun s t k=>(ovI F _ _).c (fun _=>div_one _) (if_congr (by have:=s.2 k;have:=t.2 k;omega) rfl rfl)
def Tk (k p q:ℕ):=2*ex p*ex q*S p q*(1/(2*(ex p+ex q))+(Q p q k-ce p k)*(Q p q k-ce q k))
def UA (A p q:ℕ):=S p q*bo (ex p+ex q) (∑k∈range 3,(Q p q k-X A k)^2)
def QQ (p q:ℕ):Space:=WithLp.toLp 2 fun k=>Q p q k
def KK (p q:ℕ):=G (ex p*ex q/(ex p+ex q)) (CE q) (CE p)
lemma SK (p q):S p q=√(π/(ex p+ex q))^3*KK p q := by rw [S,deE];/-> ⊢ ov (ex p) (ex q) (‖CE p - CE q‖ ^ 2) = √(π / (ex p + ex q)) ^ 3 * KK p q -/ rfl
lemma bb {p q} (h:0<ex p+ex q) (x):bg p x*bg q x=KK p q*G (ex p+ex q) (QQ p q) x:=GG h _ _ _
lemma TI (F:Facts) (k:Fin 3) (p) (h:p∈range 82) (q) (l:q∈range 82):HI (fun x=>dg k p x*dg k q x/2) (Tk k p q) :=
 ((Gm (ep F h l) (QQ p q) k (ce p k) (ce q k)).m (2*ex p*ex q*KK p q)).c (fun x=>by unfold dg;linear_combination -2*ex p*ex q*(x k-ce p k)*(x k-ce q k)*bb (ep F h l) x) (by simp only [Tk,SK,QQ];/-> ⊢ 2 * ex p * ex q * KK p q * ((1 / (2 * (ex p + ex q)) + (Q p q ↑k - ce p ↑k) * (Q p q ↑k - ce q ↑k)) * √(π / (ex p + ex q)) ^ 3) = 2 * ex p * ex q * (√(π / (ex p + ex q)) ^ 3 * KK p q) * (1 / (2 * (ex p + ex q)) + (Q p q ↑k - ce p ↑k) * (Q p q ↑k - ce q ↑k)) -/ ring)
lemma UI (F:Facts) (A p) (h:p∈range 82) (q) (l:q∈range 82):HI (fun x=>bg p x*bg q x/‖x-XX A‖) (UA A p q) :=
 ((C1 (ep F h l) (QQ p q) (XX A)).m (KK p q)).c (fun x=>by rw [bb (ep F h l)];ring) (by simp only [UA,SK,ns,sum_range,QQ,XX];/-> ⊢ KK p q * (√(π / (ex p + ex q)) ^ 3 * bo (ex p + ex q) (∑ x, (Q p q ↑x - X A ↑x) ^ 2)) = √(π / (ex p + ex q)) ^ 3 * KK p q * bo (ex p + ex q) (∑ i, (Q p q ↑i - X A ↑i) ^ 2) -/ ring)
def EE (a b c d:Fin 32):=∑p∈range 82,∑q∈range 82,∑u∈range 82,∑v∈range 82,C (a.val%16) p*C (b.val%16) q*C (c.val%16) u*C (d.val%16) v*er p q u v
lemma EI (F:Facts) (a b c d):HI (fun x:Space×Space=>lc bg a x.1*lc bg b x.1*(lc bg c x.2*lc bg d x.2)/‖x.1-x.2‖) (EE a b c d) := by
 have z {p q u v} (h:0<ex p+ex q) (k:0<ex u+ex v):HI (fun x:Space×Space=>bg p x.1*bg q x.1*(bg u x.2*bg v x.2)/‖x.1-x.2‖) (er p q u v):=
  ((C2 h k (QQ p q) (QQ u v)).m (KK p q*KK u v)).c (fun x=>by rw [bb h,bb k];ring) (by simp only [er,SK,ns,sum_range,QQ];/-> p q u v : ℕ;  h : 0 < ex p + ex q;  k : 0 < ex u + ex v  ⊢ KK p q * KK u v * (√(π / (ex p + ex q)) ^ 3 * √(π / (ex u + ex v)) ^ 3 * bo ((ex p + ex q) * (ex u + ex v) / (ex p + ex q + (ex u + ex v))) (∑ x, (Q p q ↑x - Q u v ↑x) ^ 2)) = √(π / (ex p + ex q)) ^ 3 * KK p q * (√(π / (ex u + ex v)) ^ 3 * KK u v) * bo ((ex p + ex q) * (ex u + ex v) / (ex p + ex q + (ex u + ex v))) (∑ i, (Q p q ↑i - Q u v ↑i) ^ 2) -/ ring)
 refine (HI.s _ fun p h=>HI.s _ fun q k=>HI.s _ fun u l=>HI.s _ fun v m=>(z (ep F h k) (ep F l m)).m (C (a.val%16) p*C (b.val%16) q*C (c.val%16) u*C (d.val%16) v)).c (fun x=>?_) rfl
 --> x : Space × Space
 --> ⊢ ∑ i ∈ range 82, ∑ i_1 ∈ range 82, ∑ i_2 ∈ range 82, ∑ i_3 ∈ range 82, C (↑a % 16) i * C (↑b % 16) i_1 * C (↑c % 16) i_2 * C (↑d % 16) i_3 * (bg i x.1 * bg i_1 x.1 * (bg i_2 x.2 * bg i_3 x.2) / ‖x.1 - x.2‖) = …
 unfold lc;rw [sum_mul_sum,sum_mul_sum];simp only [sum_mul];simp only [mul_sum,sum_div];/-> ⊢ … = ∑ x_1 ∈ range 82, ∑ x_2 ∈ range 82, ∑ x_3 ∈ range 82, ∑ i ∈ range 82, C (↑a % 16) x_1 * bg x_1 x.1 * (C (↑b % 16) x_2 * bg x_2 x.1) * (C (↑c % 16) x_3 * bg x_3 x.2 * (C (↑d % 16) i * bg i x.2)) / ‖x.1 - x.2‖ -/ sr
def JK (a b):=EE a a b b-if sm a b then EE a b b a else 0
lemma Es (F:Facts) (a b c d):EE a b c d=EE c d a b := by
 rw [←(EI F a b c d).e,←(EI F c d a b).e];refine (integral_prod_swap _).symm.trans (integral_congr_ae (.of_forall fun x=>?_))
 --> x : Space × Space
 --> ⊢ (fun z => lc bg a z.swap.1 * lc bg b z.swap.1 * (lc bg c z.swap.2 * lc bg d z.swap.2) / ‖z.swap.1 - z.swap.2‖) x = (fun x => lc bg c x.1 * lc bg d x.1 * (lc bg a x.2 * lc bg b x.2) / ‖x.1 - x.2‖) x
 simp only [Prod.swap];/-> ⊢ lc bg a x.2 * lc bg b x.2 * (lc bg c x.1 * lc bg d x.1) / ‖x.2 - x.1‖ = … -/ rw [norm_sub_rev,mul_comm]
lemma s32 (f:ℕ→ℝ):∑a:Fin 32,f a=∑a:Fin 16,(f a+f (16+a)) := by rw [sum_add_distrib];/-> ⊢ ∑ a, f ↑a = ∑ x, f ↑x + ∑ x, f (16 + ↑x) -/ exact Fin.sum_univ_add (a:=16) (b:=16) fun a=>f a
lemma sP (p q):∑a:Fin 32,C (a.val%16) p*C (a.val%16) q=2*P p q := by
 rw [s32 fun a=>C (a%16) p*C (a%16) q];/-> ⊢ ∑ a, (C (↑a % 16) p * C (↑a % 16) q + C ((16 + ↑a) % 16) p * C ((16 + ↑a) % 16) q) = 2 * P p q -/ simp [P,sum_range,Nat.mod_eq_of_lt,sum_add_distrib,two_mul]
lemma sB (M):∑a:Fin 32,bi M (C (a.val%16)) (C (a.val%16))=2*∑p∈range 82,∑q∈range 82,P p q*M p q := by
 simp only [bi,sum_comm (s:=(univ:Finset (Fin 32))) (t:=range 82),←sum_mul,sP];/-> ⊢ ∑ x ∈ range 82, ∑ x_1 ∈ range 82, 2 * P x x_1 * M x x_1 = 2 * ∑ p ∈ range 82, ∑ q ∈ range 82, P p q * M p q -/ simp only [mul_sum,mul_assoc]
lemma sJ:∑a,∑b,JK a b=2*∑p∈range 82,∑q∈range 82,∑u∈range 82,∑v∈range 82,(2*P p q*P u v-P p v*P u q)*er p q u v := by
 have e a b:JK a b=EE a a b b-(if sm a b then 1 else 0)*EE a b b a:=by simp [JK]
 simp only [e,EE,mul_sum,←sum_sub_distrib,sum_comm (s:=(univ:Finset (Fin 32))) (t:=range 82)]
 sc p h;sc q h;sc u h;sc v h
 --> p : ℕ;  h✝² : p ∈ range 82;  q : ℕ;  h✝¹ : q ∈ range 82;  u : ℕ;  h✝ : u ∈ range 82;  v : ℕ
 --> h : v ∈ range 82
 --> ⊢ ∑ x, ∑ x_1, (C (↑x % 16) p * C (↑x % 16) q * C (↑x_1 % 16) u * C (↑x_1 % 16) v * er p q u v - (if sm x x_1 then 1 else 0) * (C (↑x % 16) p * C (↑x_1 % 16) q * C (↑x_1 % 16) u * C (↑x % 16) v * er p q u v)) = 2 * ((2 * P p q * P u v - P p v * P u q) * er p q u v)
 have t (f:Fin 32→ℝ):∑a,f a=∑a:Fin 16,(f ⟨a,by omega⟩+f ⟨16+a,by omega⟩):=by rw [sum_add_distrib];/-> ⊢ ∑ a, f a = ∑ x, f ⟨↑x, ⋯⟩ + ∑ x, f ⟨16 + ↑x, ⋯⟩ -/ exact Fin.sum_univ_add (a:=16) (b:=16) f
 rw [mul_assoc 2];simp only [P,sum_range,sum_mul_sum];simp only [t,←sum_add_distrib,mul_sum,←sum_sub_distrib,sum_mul]
 sc a h;sc b h;simp [sm,Nat.mod_eq_of_lt];/-> a : Fin 16;  h✝ : a ∈ univ;  b : Fin 16;  h : b ∈ univ  ⊢ (long) -/ ring
lemma SLd:ContDiff ℝ (⊤:ℕ∞) (SL (lc bg)) := by
 unfold SL lc bg G;simp only [ns];refine ContDiff.sum fun s _=>contDiff_const.mul (contDiff_prod fun k _=>?_);/-> s : ↥HH;  x✝¹ : s ∈ univ;  k : Fin 32;  x✝ : k ∈ univ  ⊢ ContDiff ℝ ↑⊤ fun x => ∑ x_1 ∈ range 82, C (↑(↑s k) % 16) x_1 * rexp (-ex x_1 * ∑ x_2, ((x k).ofLp x_2 - (CE x_1).ofLp x_2) ^ 2) -/ fun_prop
lemma lcd (a x k):HasDerivAt (fun t:ℝ=>lc bg a (x+t•EuclideanSpace.single k 1)) (lc (dg k) a x) 0 := by
 refine HasDerivAt.fun_sum fun p _=>HasDerivAt.const_mul _ ?_
 --> p : ℕ;  x✝ : p ∈ range 82
 --> ⊢ HasDerivAt (fun t => bg p (x + t • EuclideanSpace.single k 1)) (dg k p x) 0
 refine ((nd x (CE p) k).const_mul (-ex p)).exp.congr_deriv ?_
 --> ⊢ rexp (-ex p * ‖x + 0 • EuclideanSpace.single k 1 - CE p‖ ^ 2) * (-ex p * (2 * (x.ofLp k - (CE p).ofLp k))) = dg k p x
 simp [dg,bg,G,CE];/-> ⊢ rexp (-(ex p * ‖x - WithLp.toLp 2 fun k => ce p ↑k‖ ^ 2)) * (ex p * (2 * (x.ofLp k - ce p ↑k))) = 2 * ex p * (x.ofLp k - ce p ↑k) * rexp (-(ex p * ‖x - WithLp.toLp 2 fun k => ce p ↑k‖ ^ 2)) -/ ring
lemma SLf (x i k):fderiv ℝ (SL (lc bg)) x (ee i k)=∑s:HH,sg s*∏j,(if j=i then lc (dg k) else lc bg) (s.1 j) (x j) := by
 refine ((SLd.differentiable (by simp) x).hasFDerivAt.hasLineDerivAt _).unique ?_
 --> ⊢ HasLineDerivAt ℝ (SL (lc bg)) (∑ s, sg s * ∏ j, (if j = i then lc (dg k) else lc bg) (↑s j) (x j)) x (ee i k)
 refine HasDerivAt.fun_sum fun s _=>HasDerivAt.const_mul _ ?_
 --> s : ↥HH;  x✝ : s ∈ univ
 --> ⊢ HasDerivAt (fun t => ∏ k_1, lc bg (↑s k_1) ((x + t • ee i k) k_1)) (∏ j, …) 0
 simp only [Fin.prod_univ_succAbove _ i,ee,Pi.add_apply,Pi.smul_apply,Pi.single_apply,Fin.succAbove_ne,if_true,if_false,smul_zero,add_zero]
 --> ⊢ HasDerivAt (fun t => lc bg (↑s i) (x i + t • EuclideanSpace.single k 1) * ∏ x_1, lc bg (↑s (i.succAbove x_1)) (x (i.succAbove x_1))) (lc (dg k) (↑s i) (x i) * ∏ x_1, lc bg (↑s (i.succAbove x_1)) (x (i.succAbove x_1))) 0
 exact (lcd _ _ _).mul_const _
lemma trial (F:Facts):∃n t v,HI (fun x=>SL (lc bg) x^2) n∧HI (kinetic Mo.mass (SL (lc bg))) t∧HI (fun x=>Mo.potential x*SL (lc bg) x^2) v∧0<n∧t+v< -206.789*n := by
 have o:=onF F
 --> o : ON (lc bg)
 have n:HI (fun x=>SL (lc bg) x^2) (∑s:HH,1):=by simpa only [ite_self,div_one,if_true,SL] using S1 o 0 (ovI F)
 have t:=HI.s univ fun i _=>HI.s univ fun k _=>S1 o i (lcI (TI F k))
 --> t : HI (fun x => ∑ i, ∑ i_1, (∑ s, sg s * ∏ k, (if k = i then lc (dg i_1) else lc bg) (↑s k) (x k)) ^ 2 / 2) (∑ i, ∑ i_1, ∑ s, bi (Tk ↑i_1) (C (↑(↑s i) % 16)) (C (↑(↑s i) % 16)))
 simp only [←SLf,←kin] at t
 --> t : HI (fun x => kinetic Mo.mass (SL (lc bg)) x) …
 have u i A:=S1 o i (lcI (UI F A))
 --> u : ∀ (i : Fin 32) (A : ℕ), HI (fun x => (∑ s, sg s * ∏ k, (if k = i then lc bg else lc bg) (↑s k) (x k)) ^ 2 / ‖x i - XX A‖) (∑ s, bi (UA A) (C (↑(↑s i) % 16)) (C (↑(↑s i) % 16)))
 simp only [ite_self] at u
 --> u : ∀ (i : Fin 32) (A : ℕ), HI (fun x => (∑ x_1, sg x_1 * ∏ x_2, lc bg (↑x_1 x_2) (x x_2)) ^ 2 / ‖x i - XX A‖) …
 refine ⟨_,_,_,n,t,potI n (S2 o (EI F)) u,sum_pos (fun _ _=>one_pos) univ_nonempty,?_⟩
 --> ⊢ ∑ i, ∑ i_1, ∑ s, bi (Tk ↑i_1) (C (↑(↑s i) % 16)) (C (↑(↑s i) % 16)) + (∑ i, (∑ j < i, ∑ s, (EE (↑s i) (↑s i) (↑s j) (↑s j) - if sm (↑s i) (↑s j) then EE (↑s i) (↑s j) (↑s j) (↑s i) else 0) - ∑ A ∈ range 9, Z A * ∑ s, bi (UA A) (C (↑(↑s i) % 16)) (C (↑(↑s i) % 16))) + nr * ∑ s, 1) < -206.789 * ∑ s, 1
 simp only [←JK.eq_1]
 --> ⊢ … + (∑ x, (∑ x_1 < x, ∑ x_2, JK (↑x_2 x) (↑x_2 x_1) - ∑ A ∈ range 9, Z A * ∑ s, bi (UA A) (C (↑(↑s x) % 16)) (C (↑(↑s x) % 16))) + nr * ∑ s, 1) < -206.789 * ∑ s, 1
 simp only [mul_sum,sum_comm (t:=(univ:Finset HH)),←sum_sub_distrib,←sum_add_distrib]
 --> ⊢ ∑ x, (∑ x_1, ∑ x_2, bi (Tk ↑x_2) (C (↑(↑x x_1) % 16)) (C (↑(↑x x_1) % 16)) + (∑ x_1, (∑ x_2 < x_1, JK (↑x x_1) (↑x x_2) - ∑ x_2 ∈ range 9, Z x_2 * bi (UA x_2) (C (↑(↑x x_1) % 16)) (C (↑(↑x x_1) % 16))) + nr * 1)) < ∑ i, -206.789 * 1
 refine sum_lt_sum_of_nonempty univ_nonempty fun s _=>?_
 --> s : ↥HH;  x✝ : s ∈ univ
 --> ⊢ ∑ x, ∑ x_1, bi (Tk ↑x_1) (C (↑(↑s x) % 16)) (C (↑(↑s x) % 16)) + (∑ x, (∑ x_1 < x, JK (↑s x) (↑s x_1) - ∑ x_1 ∈ range 9, Z x_1 * bi (UA x_1) (C (↑(↑s x) % 16)) (C (↑(↑s x) % 16))) + nr * 1) < -206.789 * 1
 have j:=tri (fun i j=>JK (s.1 i) (s.1 j)) fun i j=>congrArg₂ (·-·) (Es F ..) (if_congr Iff.comm (Es F ..) rfl)
 --> j : ∑ i, ∑ j, JK (↑s i) (↑s j) = 2 * ∑ i, ∑ j < i, JK (↑s i) (↑s j) + ∑ i, JK (↑s i) (↑s i)
 have z a:JK a a=0:=by simp [JK,sm]
 simp only [z,sum_const_zero,Equiv.sum_comp s.1 (JK _)] at j
 --> j : ∑ x, ∑ i, JK (↑s x) i = 2 * ∑ i, ∑ j < i, JK (↑s i) (↑s j) + 0
 rw [Equiv.sum_comp s.1 fun a=>∑b,JK a b,sJ] at j
 --> j : 2 * ∑ p ∈ range 82, ∑ q ∈ range 82, ∑ u ∈ range 82, ∑ v ∈ range 82, (2 * P p q * P u v - P p v * P u q) * er p q u v = …
 have a c:∑k:Fin 3,bi (Tk k) c c=bi T c c:=by
  unfold bi;rw [sum_comm];sc p h;rw [sum_comm];sc q h;rw [←mul_sum,T,sum_range];/-> p : ℕ;  h✝ : p ∈ range 82;  q : ℕ;  h : q ∈ range 82  ⊢ c p * c q * ∑ i, Tk (↑i) p q = c p * c q * ∑ i, 2 * ex p * ex q * S p q * (1 / (2 * (ex p + ex q)) + (Q p q ↑i - ce p ↑i) * (Q p q ↑i - ce q ↑i)) -/ rfl
 have b c:∑A∈range 9,Z A*bi (UA A) c c=bi U c c:=by
  simp only [bi,U,UA,mul_sum,sum_comm (s:=range 9) (t:=range 82)];/-> ⊢ ∑ x ∈ range 82, ∑ y ∈ range 82, ∑ x_1 ∈ range 9, Z x_1 * (c x * c y * (S x y * bo (ex x + ex y) (∑ k ∈ range 3, (Q x y k - X x_1 k) ^ 2))) = ∑ x ∈ range 82, ∑ q ∈ range 82, ∑ i ∈ range 9, c x * c q * (Z i * (S x q * bo (ex x + ex q) (∑ k ∈ range 3, (Q x q k - X i k) ^ 2))) -/ sr
 have c M:=(Equiv.sum_comp s.1 _).trans (sB M)
 --> c : ∀ (M : ℕ → ℕ → ℝ), ∑ i, bi M (C (↑(↑s i) % 16)) (C (↑(↑s i) % 16)) = 2 * ∑ p ∈ range 82, ∑ q ∈ range 82, P p q * M p q
 have f:=F.2.2.1
 --> f : nr + 2 * ∑ p ∈ range 82, ∑ q ∈ range 82, P p q * (T p q - U p q) + ∑ p ∈ range 82, ∑ q ∈ range 82, ∑ u ∈ range 82, ∑ v ∈ range 82, (2 * P p q * P u v - P p v * P u q) * er p q u v < -206.789
 simp only [mul_sub,sum_sub_distrib] at f
 --> f : nr + (2 * ∑ x ∈ range 82, ∑ x_1 ∈ range 82, P x x_1 * T x x_1 - 2 * ∑ x ∈ range 82, ∑ x_1 ∈ range 82, P x x_1 * U x x_1) + … < -206.789
 simp only [a,b,sum_sub_distrib,c];/-> ⊢ 2 * ∑ p ∈ range 82, ∑ q ∈ range 82, P p q * T p q + (∑ x, ∑ x_1 < x, JK (↑s x) (↑s x_1) - 2 * ∑ p ∈ range 82, ∑ q ∈ range 82, P p q * U p q + nr * 1) < -206.789 * 1 -/ linarith
lemma bump:∃c:Cf→ℝ,ContDiff ℝ (⊤:ℕ∞) c∧HasCompactSupport c∧c 0=1∧(∀x,c x^2≤1)∧∀x (s:Equiv.Perm (Fin 32)),c (x∘s)=c x := …  -- left out, as it's much like another proof
lemma cut {f:Cf→ℝ} {n t v u:ℝ} (d:ContDiff ℝ (⊤:ℕ∞) f) (p:Pauli 16 f) (N:HI (fun x=>f x^2) n) (K:HI (kinetic Mo.mass f) t) (V:HI (fun x=>Mo.potential x*f x^2) v) (n0:0<n) (l:t+v<u*n):∃g,Mo.IsState g∧Mo.energy g<u := by
 obtain ⟨c,cd,cs,c0,c1,cp⟩:=bump
 --> c : Cf → ℝ;  cd : ContDiff ℝ (↑⊤) c;  cs : HasCompactSupport c;  c0 : c 0 = 1
 --> c1 : ∀ (x : Cf), c x ^ 2 ≤ 1;  cp : ∀ (x : Fin 32 → Space) (s : Equiv.Perm (Fin 32)), c (x ∘ ⇑s) = c x
 have:=cd.continuous;have:=d.continuous;have:=d.continuous_fderiv (by simp)
 --> this✝¹ : Continuous c;  this✝ : Continuous f;  this : Continuous (fderiv ℝ f)
 have cf:=cd.continuous_fderiv (by simp)
 --> cf : Continuous (fderiv ℝ c)
 choose B hB using fun i k=>(sqS (cs.fderiv_apply ℝ (ee i k))).exists_bound_of_continuous (by fun_prop)
 --> B : Fin 32 → Fin 3 → ℝ
 --> hB : ∀ (i : Fin 32) (k : Fin 3) (x : Cf), ‖(fderiv ℝ c x) (ee i k) ^ 2‖ ≤ B i k
 let g (e:ℝ) (x:Cf):=c (e•x)*f x
 have gd e:ContDiff ℝ (⊤:ℕ∞) (g e):=by fun_prop
 have D e x w:fderiv ℝ (g e) x w=c (e•x)*fderiv ℝ f x w+f x*(e*fderiv ℝ c (e•x) w):=by
  have h:HasFDerivAt (g e) _ x:=((cd.differentiable (by simp) _).hasFDerivAt.comp x ((hasFDerivAt_id x).const_smul e)).mul (d.differentiable (by simp) x).hasFDerivAt
  --> h : HasFDerivAt (g e) ((c ∘ (e • id)) x • fderiv ℝ f x + f x • fderiv ℝ c ((e • id) x) ∘SL (e • ContinuousLinearMap.id ℝ Cf)) x
  rw [h.fderiv];/-> ⊢ ((c ∘ (e • id)) x • fderiv ℝ f x + f x • fderiv ℝ c ((e • id) x) ∘SL (e • ContinuousLinearMap.id ℝ Cf)) w = … -/ simp
 have le x (y:ℝ):(c x*y)^2≤y^2:=by rw [mul_pow];/-> ⊢ c x ^ 2 * y ^ 2 ≤ y ^ 2 -/ exact mul_le_of_le_one_left (sq_nonneg _) (c1 _)
 have a:=dct (f:=fun e x=>g e x^2) (g:=fun x=>f x^2) N.i (fun e _=>((gd e).continuous.pow 2).aestronglyMeasurable) (fun e _ _=>.of_forall fun x=>by rw [abs_sq];apply le) (.of_forall fun x=>⟨by fun_prop,by simp [g,c0]⟩)
 --> a : Tendsto (fun e => ∫ (x : Cf), g e x ^ 2) (𝓝[>] 0) (𝓝 (∫ (x : Cf), f x ^ 2))
 have b:=dct (f:=fun e x=>kinetic Mo.mass (g e) x+Mo.potential x*g e x^2) (g:=fun x=>kinetic Mo.mass f x+Mo.potential x*f x^2) (((K.m 2).add (N.m (∑i,∑k,B i k))).i.add V.i.abs)
  (fun e _=>by simp only [kin,D,pot];apply Measurable.aestronglyMeasurable;/-> e : ℝ;  x✝ : 0 < e  ⊢ Measurable fun x => ∑ x_1, ∑ x_2, (c (e • x) * (fderiv ℝ f x) (ee x_1 x_2) + f x * (e * (fderiv ℝ c (e • x)) (ee x_1 x_2))) ^ 2 / 2 + (∑ i, (∑ j < i, 1 / ‖x i - x j‖ - ∑ A ∈ range 9, Z A / ‖x i - XX A‖) + nr) * g e x ^ 2 -/ fun_prop)
  (fun e e0 e1=>.of_forall fun x=>by
   --> e : ℝ;  e0 : 0 < e;  e1 : e < 1;  x : Cf
   --> ⊢ |kinetic Mo.mass (g e) x + Mo.potential x * g e x ^ 2| ≤ ((fun x => 2 * kinetic Mo.mass f x + (∑ i, ∑ k, B i k) * f x ^ 2) + fun a => |Mo.potential a * f a ^ 2|) x
   refine (abs_add_le _ _).trans (add_le_add ?_ ?_)
   --> ⊢ |kinetic Mo.mass (g e) x| ≤ (fun x => 2 * kinetic Mo.mass f x + (∑ i, ∑ k, B i k) * f x ^ 2) x
   · simp only [kin,D];rw [abs_of_nonneg (by positivity)];simp only [mul_sum,sum_mul,←sum_add_distrib]
     --> ⊢ ∑ x_1, ∑ x_2, (c (e • x) * (fderiv ℝ f x) (ee x_1 x_2) + f x * (e * (fderiv ℝ c (e • x)) (ee x_1 x_2))) ^ 2 / 2 ≤ ∑ x_1, ∑ x_2, (2 * ((fderiv ℝ f x) (ee x_1 x_2) ^ 2 / 2) + B x_1 x_2 * f x ^ 2)
     refine sum_le_sum fun i _=>sum_le_sum fun k _=>?_
     --> i : Fin 32;  x✝¹ : i ∈ univ;  k : Fin 3;  x✝ : k ∈ univ
     --> ⊢ (c (e • x) * (fderiv ℝ f x) (ee i k) + f x * (e * (fderiv ℝ c (e • x)) (ee i k))) ^ 2 / 2 ≤ 2 * ((fderiv ℝ f x) (ee i k) ^ 2 / 2) + B i k * f x ^ 2
     have h:(e*fderiv ℝ c (e•x) (ee i k))^2≤B i k:=by rw [mul_pow];/-> ⊢ e ^ 2 * (fderiv ℝ c (e • x)) (ee i k) ^ 2 ≤ B i k -/ exact (mul_le_of_le_one_left (sq_nonneg _) (pow_le_one₀ e0.le e1.le)).trans ((le_abs_self _).trans (hB i k _))
     linarith [mul_le_mul_of_nonneg_right h (sq_nonneg (f x)),le (e•x) (fderiv ℝ f x (ee i k)),sq_nonneg (c (e•x)*fderiv ℝ f x (ee i k)-f x*(e*fderiv ℝ c (e•x) (ee i k)))]
   --> ⊢ |Mo.potential x * g e x ^ 2| ≤ (fun a => |Mo.potential a * f a ^ 2|) x
   · simp only [abs_mul,abs_sq];/-> ⊢ |Mo.potential x| * g e x ^ 2 ≤ |Mo.potential x| * f x ^ 2 -/ exact mul_le_mul_of_nonneg_left (le _ _) (abs_nonneg _))
  (.of_forall fun x=>by simp only [kin,D];/-> x : Cf  ⊢ ContinuousAt (fun x_1 => ∑ x_2, ∑ x_3, (c (x_1 • x) * (fderiv ℝ f x) (ee x_2 x_3) + f x * (x_1 * (fderiv ℝ c (x_1 • x)) (ee x_2 x_3))) ^ 2 / 2 + Mo.potential x * g x_1 x ^ 2) 0 ∧ ∑ x_1, ∑ x_2, (c (0 • x) * (fderiv ℝ f x) (ee x_1 x_2) + f x * (0 * (fderiv ℝ c (0 • x)) (ee x_1 x_2))) ^ 2 / 2 + Mo.potential x * g 0 x ^ 2 = ∑ i, ∑ k, (fderiv ℝ f x) (ee i k) ^ 2 / 2 + Mo.potential x * f x ^ 2 -/ exact ⟨Continuous.continuousAt (by fun_prop),by simp [g,c0]⟩)
 --> b : Tendsto (fun e => ∫ (x : Cf), kinetic Mo.mass (g e) x + Mo.potential x * g e x ^ 2) (𝓝[>] 0) (𝓝 (∫ (x : Cf), kinetic Mo.mass f x + Mo.potential x * f x ^ 2))
 rw [N.e] at a;rw [(K.add V).e] at b
 --> a : Tendsto (fun e => ∫ (x : Cf), g e x ^ 2) (𝓝[>] 0) (𝓝 n)
 --> b : Tendsto (fun e => ∫ (x : Cf), kinetic Mo.mass (g e) x + Mo.potential x * g e x ^ 2) (𝓝[>] 0) (𝓝 (t + v))
 obtain ⟨e,⟨h,k⟩,e0⟩:=(((a.eventually_const_lt n0).and ((b.div a n0.ne').eventually_lt_const ((div_lt_iff₀ n0).2 l))).and self_mem_nhdsWithin).exists
 --> e : ℝ;  e0 : 0 < e;  h : 0 < ∫ (x : Cf), g e x ^ 2
 --> k : ((fun e => ∫ (x : Cf), kinetic Mo.mass (g e) x + Mo.potential x * g e x ^ 2) / fun e => ∫ (x : Cf), g e x ^ 2) e < u
 obtain ⟨z,hz⟩:∃z:ℝ,z^2=(∫x,g e x^2)⁻¹:=⟨_,sq_sqrt (inv_pos.2 h).le⟩
 refine ⟨fun x=>z*g e x,⟨contDiff_const.mul (gd e),((cs.comp_smul (ne_of_gt e0)).mul_right).mul_left,fun i j a b x=>?_,?_⟩,lt_of_eq_of_lt ?_ k⟩
 --> i j : Fin 32;  a : i ≠ j;  b : ↑i < 16 ↔ ↑j < 16;  x : Fin 32 → Space
 --> ⊢ (fun x => z * g e x) (x ∘ ⇑(Equiv.swap i j)) = -(fun x => z * g e x) x
 · change z*(c ((e•x)∘Equiv.swap i j)*f _)= -(z*(_*_));rw [cp,p i j a b];/-> ⊢ z * (c (e • x) * -f x) = -(z * (c (e • x) * f x)) -/ ring
 --> ⊢ ∫ (x : Fin 32 → Space), (fun x => z * g e x) x ^ 2 = 1
 · simp only [mul_pow z,integral_const_mul,hz];/-> ⊢ (∫ (x : Cf), g e x ^ 2)⁻¹ * ∫ (a : Fin 32 → Space), g e a ^ 2 = 1 -/ exact inv_mul_cancel₀ h.ne'
 --> ⊢ (Mo.energy fun x => z * g e x) = ((fun e => ∫ (x : Cf), kinetic Mo.mass (g e) x + Mo.potential x * g e x ^ 2) / fun e => ∫ (x : Cf), g e x ^ 2) e
 · rw [Pi.div_apply,div_eq_inv_mul,←hz,←integral_const_mul];refine integral_congr_ae (.of_forall fun x=>?_)
   --> x : Fin 32 → Space
   --> ⊢ (fun x => kinetic Mo.mass (fun x => z * g e x) x + Mo.potential x * (fun x => z * g e x) x ^ 2) x = (fun a => z ^ 2 * (kinetic Mo.mass (g e) a + Mo.potential a * g e a ^ 2)) x
   simp only [kin,fderiv_const_mul ((gd e).differentiable (by simp) x),ContinuousLinearMap.smul_apply,smul_eq_mul,mul_add,mul_sum]
   --> ⊢ ∑ x_1, ∑ x_2, (z * (fderiv ℝ (g e) x) (ee x_1 x_2)) ^ 2 / 2 + Mo.potential x * (z * g e x) ^ 2 = ∑ x_1, ∑ i, z ^ 2 * ((fderiv ℝ (g e) x) (ee x_1 i) ^ 2 / 2) + z ^ 2 * (Mo.potential x * g e x ^ 2)
   refine congrArg₂ _ ?_ ?_ <;> sr
def ff (A:ℕ) (r:ℝ):=∑k∈range 6,fc A k*tt A r^(k+2)
def fd (A:ℕ) (r:ℝ):=∑k∈range 6,dc A k*tt A r^(k+1)
@[fun_prop] lemma ffc (A):Continuous (ff A):=by unfold ff tt;/-> ⊢ Continuous fun r => ∑ k ∈ range 6, fc A k * max (1 - r / R A) 0 ^ (k + 2) -/ fun_prop
@[fun_prop] lemma fdc (A):Continuous (fd A):=by unfold fd tt;/-> ⊢ Continuous fun r => ∑ k ∈ range 6, dc A k * max (1 - r / R A) 0 ^ (k + 1) -/ fun_prop
lemma mxd (k:ℕ) (x:ℝ):HasDerivAt (fun x:ℝ=>max x 0^(k+2)) ((k+2)*max x 0^(k+1)) x := …  -- left out, as it's much like another proof
lemma ffd (A r):HasDerivAt (ff A) (fd A r) r :=
 HasDerivAt.fun_sum fun k _=>(((mxd k _).comp r (((hasDerivAt_id' r).div_const (R A)).const_sub 1)).const_mul (fc A k)).congr_deriv (by unfold dc tt;/-> ⊢ fc A k * ((↑k + 2) * max (1 - r / R A) 0 ^ (k + 1) * -(1 / R A)) = -fc A k * (↑k + 2) / R A * max (1 - r / R A) 0 ^ (k + 1) -/ ring)
lemma fz {A r} (p:0<R A) (h:R A≤ r):ff A r=0∧fd A r=0 := by
 have:tt A r=0:=max_eq_right (sub_nonpos.2 ((one_le_div p).2 h))
 simp [ff,fd,this]
lemma bdd {f:ℝ→ℝ} {a} (c:Continuous f) (h:∀r,a≤ r→f r=0):∃b,∀r,0≤ r→|f r|≤ b := by
 obtain ⟨b,k⟩:=(isCompact_Icc (a:=0) (b:=a)).exists_bound_of_continuousOn c.continuousOn
 --> b : ℝ;  k : ∀ x ∈ Set.Icc 0 a, ‖f x‖ ≤ b
 exact ⟨max b 0,fun r p=>(le_total a r).elim (fun q=>by simp [h r q]) fun q=>le_max_of_le_left (k r ⟨p,q⟩)⟩
lemma an1 (i A):∀ᵐx:Cf,0<‖x i-A‖ := (Measure.tendsto_eval_ae_ae (μ:=fun _:Fin 32=>(volume:Measure Space)) (i:=i)).eventually (an A)
lemma an2 (i j:Fin 32) (h:j≠i):∀ᵐx:Cf,0<‖x i-x j‖ := by
 let L:Cf→ₗ[ℝ]Space:=(LinearMap.proj i:Cf→ₗ[ℝ]Space)-LinearMap.proj j
 have:=Measure.addHaar_submodule volume L.ker fun e=>by
  --> e : L.ker = ⊤  ⊢ False
  have:ee i 0∈L.ker:=e ▸ trivial
  simp [L,ee,h] at this
 --> this : volume ↑L.ker = 0
 exact (measure_eq_zero_iff_ae_notMem.1 this).mono fun x h=>norm_pos_iff.2 h
def rg (e:ℝ) (y:Space):=√(‖y‖^2+e)
def FF (A:ℕ) (y s:ℝ):=y/s*ff A s
def DD (A:ℕ) (y s:ℝ):=ff A s/s+(y/s)^2*(fd A s-ff A s/s)
lemma ibp {g:Cf→ℝ} (d:ContDiff ℝ (⊤:ℕ∞) g) (s:HasCompactSupport g) (i k A) (p:0<R A):
 HI (fun x:Cf=>DD A (x i k-XX A k) ‖x i-XX A‖*g x+FF A (x i k-XX A k) ‖x i-XX A‖*fderiv ℝ g x (ee i k)) 0 := by
 obtain ⟨a,ha⟩:=bdd (ffc A) fun r h=>(fz p h).1
 --> a : ℝ;  ha : ∀ (r : ℝ), 0 ≤ r → |ff A r| ≤ a
 obtain ⟨b,hb⟩:=bdd (fdc A) fun r h=>(fz p h).2
 --> b : ℝ;  hb : ∀ (r : ℝ), 0 ≤ r → |fd A r| ≤ b
 have c:=d.continuous;have c':=d.continuous_fderiv (by simp)
 --> c : Continuous g;  c' : Continuous (fderiv ℝ g)
 have s':=s.fderiv_apply ℝ (ee i k)
 --> s' : HasCompactSupport fun x => (fderiv ℝ g x) (ee i k)
 have J {f:Cf→ℝ} (s:HasCompactSupport f) (c:Continuous f):Integrable f:=c.integrable_of_hasCompactSupport s
 let u e (x:Cf):=FF A (x i k-XX A k) (rg e (x i-XX A))
 let v e (x:Cf):=DD A (x i k-XX A k) (rg e (x i-XX A))
 let w e x:=v e x*g x+u e x*fderiv ℝ g x (ee i k)
 have I:Integrable fun x=>2*a*(|g x|/‖x i-XX A‖)+b*|g x|+a*|fderiv ℝ g x (ee i k)|:=(((I1 c.abs s.abs i _).const_mul _).add ((J s c).abs.const_mul _)).add ((J s' (by fun_prop)).abs.const_mul _)
 have B e (h:0≤ e):∀ᵐx,|w e x|≤ 2*a*(|g x|/‖x i-XX A‖)+b*|g x|+a*|fderiv ℝ g x (ee i k)|:=by
  filter_upwards [an1 i (XX A)] with x hx
  --> x : Cf;  hx : 0 < ‖x i - XX A‖
  have l:‖x i-XX A‖≤ rg e (x i-XX A):=le_sqrt_of_sq_le (by linarith)
  simp only [w,u,v,FF,DD];generalize rg e (x i-XX A)=r at *
  --> r : ℝ;  l : ‖x i - XX A‖ ≤ r
  --> ⊢ |(ff A r / r + (((x i).ofLp k - (XX A).ofLp k) / r) ^ 2 * (fd A r - ff A r / r)) * g x + ((x i).ofLp k - (XX A).ofLp k) / r * ff A r * (fderiv ℝ g x) (ee i k)| ≤ …
  have r0:=hx.trans_le l
  --> r0 : 0 < r
  have y:|(x i k-XX A k)/r|≤ 1:=by rw [abs_div,abs_of_pos r0,div_le_one r0];/-> ⊢ |(x i).ofLp k - (XX A).ofLp k| ≤ r -/ exact (PiLp.norm_apply_le (x i-XX A) k).trans l
  have z:|ff A r/r|≤ a/‖x i-XX A‖:=by rw [abs_div,abs_of_pos r0];/-> ⊢ |ff A r| / r ≤ a / ‖x i - XX A‖ -/ exact div_le_div₀ ((abs_nonneg _).trans (ha r r0.le)) (ha r r0.le) hx l
  grw [abs_add_le,abs_mul,abs_add_le];simp only [abs_mul,abs_pow];grw [y,abs_sub (fd A r),z,ha r r0.le,hb r r0.le];apply le_of_eq;/-> ⊢ (a / ‖x i - XX A‖ + 1 ^ 2 * (b + a / ‖x i - XX A‖)) * |g x| + 1 * a * |(fderiv ℝ g x) (ee i k)| = … -/ ring
 have M e:AEStronglyMeasurable (w e):=by apply Measurable.aestronglyMeasurable;simp only [w,u,v,FF,DD,rg];/-> ⊢ Measurable fun x => (ff A √(‖x i - XX A‖ ^ 2 + e) / √(‖x i - XX A‖ ^ 2 + e) + (((x i).ofLp k - (XX A).ofLp k) / √(‖x i - XX A‖ ^ 2 + e)) ^ 2 * (fd A √(‖x i - XX A‖ ^ 2 + e) - ff A √(‖x i - XX A‖ ^ 2 + e) / √(‖x i - XX A‖ ^ 2 + e))) * g x + ((x i).ofLp k - (XX A).ofLp k) / √(‖x i - XX A‖ ^ 2 + e) * ff A √(‖x i - XX A‖ ^ 2 + e) * (fderiv ℝ g x) (ee i k) -/ fun_prop
 have L:=dct (g:=w 0) I (fun e _=>M e) (fun e h _=>B e h.le) ((an1 i (XX A)).mono fun x h=>⟨by simp only [w,u,v,FF,DD,rg];fun_prop (disch:=positivity),rfl⟩)
 --> L : Tendsto (fun e => ∫ (x : Cf), w e x) (𝓝[>] 0) (𝓝 (∫ (x : Cf), w 0 x))
 have z e (h:0<e):∫x,w e x=0:=by
  have cu:Continuous (u e):=by simp only [u,FF,rg];/-> ⊢ Continuous fun x => ((x i).ofLp k - (XX A).ofLp k) / √(‖x i - XX A‖ ^ 2 + e) * ff A √(‖x i - XX A‖ ^ 2 + e) -/ fun_prop (disch:=intros;/-> x✝ : Cf  ⊢ √(‖x✝ i - XX A‖ ^ 2 + e) ≠ 0 -/ positivity)
  have cv:Continuous (v e):=by simp only [v,DD,rg];/-> ⊢ Continuous fun x => ff A √(‖x i - XX A‖ ^ 2 + e) / √(‖x i - XX A‖ ^ 2 + e) + (((x i).ofLp k - (XX A).ofLp k) / √(‖x i - XX A‖ ^ 2 + e)) ^ 2 * (fd A √(‖x i - XX A‖ ^ 2 + e) - ff A √(‖x i - XX A‖ ^ 2 + e) / √(‖x i - XX A‖ ^ 2 + e)) -/ fun_prop (disch:=intros;positivity)
  have i1:Integrable fun x=>v e x*g x:=J s.mul_left (by fun_prop)
  have i2:Integrable fun x=>u e x*fderiv ℝ g x (ee i k):=J s'.mul_left (by fun_prop)
  have:=integral_bilinear_hasLineDerivAt_right_eq_neg_left_of_integrable (B:=ContinuousLinearMap.mul ℝ ℝ) (v:=ee i k) (f:=u e) (f':=v e) (g:=g) i1 i2 (J s.mul_left (cu.mul c)) (fun x _=>by
   --> x : Cf;  x✝ : x ∈ tsupport g  ⊢ HasLineDerivAt ℝ (u e) (v e x) x (ee i k)
   have q:=((nd (x i) (XX A) k).add_const e).sqrt (by positivity)
   --> q : HasDerivAt (fun y => √(‖x i + y • EuclideanSpace.single k 1 - XX A‖ ^ 2 + e)) (2 * ((x i).ofLp k - (XX A).ofLp k) / (2 * √(‖x i + 0 • EuclideanSpace.single k 1 - XX A‖ ^ 2 + e))) 0
   have r:=((((hasDerivAt_id' (0:ℝ)).const_add (x i k)).sub_const (XX A k)).div q (by positivity)).mul ((ffd A _).comp 0 q)
   refine (r.congr_deriv ?_).congr_of_eventuallyEq (.of_forall fun t=>by simp [u,FF,rg,ee])
   simp [v,DD,rg];field_simp;ring) (fun x _=>(d.differentiable (by simp) x).hasFDerivAt.hasLineDerivAt _)
  --> this : ∫ (x : Cf), ((ContinuousLinearMap.mul ℝ ℝ) (u e x)) ((fderiv ℝ g x) (ee i k)) ∂volume = -∫ (x : Cf), ((ContinuousLinearMap.mul ℝ ℝ) (v e x)) (g x) ∂volume
  simp only [ContinuousLinearMap.mul_apply'] at this
  --> this : ∫ (x : Cf), u e x * (fderiv ℝ g x) (ee i k) ∂volume = -∫ (x : Cf), v e x * g x ∂volume
  rw [integral_add i1 i2];/-> ⊢ (∫ (a : Cf), v e a * g a) + ∫ (a : Cf), u e a * (fderiv ℝ g a) (ee i k) = 0 -/ linarith
 have H:HI (w 0) 0:=⟨I.mono' (M 0) (B 0 le_rfl),tendsto_nhds_unique L (tendsto_const_nhds.congr' (eventually_nhdsWithin_of_forall fun e h=>(z e h).symm))⟩
 simpa [w,u,v,rg] using H
lemma grid (g:ℕ→ℝ) {r} (h:g 0≤ r) (n) (k:r<g n):∃i<n,g i≤ r∧r≤ g (i+1) := by
 induction n with
 | zero=>linarith
 | succ n ih=>
  rcases lt_or_ge r (g n) with l|l
  · obtain ⟨i,a,b⟩:=ih l;exact ⟨i,by omega,b⟩
  · exact ⟨n,by omega,l,k.le⟩
lemma gr0:gr 0=0:=by simp [gr]
lemma grm:Monotone gr := by
 have e i:gr i=exp (i/100000)-1:=by cases i <;> simp [gr]
 intro a b h;rw [e,e];/-> a b : ℕ;  h : a ≤ b  ⊢ rexp (↑a / 100000) - 1 ≤ rexp (↑b / 100000) - 1 -/ gcongr
lemma ovm {a b r s:ℝ} (h:0<a) (k:0<b) (p:0≤ r) (l:r≤ s):ov a b (s^2)≤ ov a b (r^2) := by simp only [ov,neg_mul];gcongr
lemma wle (F:Facts) {r} (p:0<r):ww r≤ 1/r := by
 obtain ⟨-,-,-,K,-,-,⟨a,b⟩,-⟩:=F
 --> K : ∀ k < 26, 0 < kt k ∧ 0 ≤ kc k ∧ ∀ l < 8, 0 < cb k l ∧ ∀ A < 9, 0 ≤ ca k A l
 --> a : ∀ i < 200000, gr (10 * (i + 1)) * ww (gr (10 * i)) ≤ 1
 --> b : ∑ k ∈ range 26, kc k * √(π / (kt k + kt k)) ^ 3 / (kt k * kt k / (kt k + kt k)) ≤ gr (10 * 200000)
 simp only [←mem_range] at K
 --> K : ∀ k ∈ range 26, 0 < kt k ∧ 0 ≤ kc k ∧ ∀ l ∈ range 8, 0 < cb k l ∧ ∀ A ∈ range 9, 0 ≤ ca k A l
 rw [le_div_iff₀ p]
 --> ⊢ ww r * r ≤ 1
 rcases lt_or_ge r (gr (10*200000)) with h|h
 --> h : r < gr (10 * 200000)
 · obtain ⟨i,n,l,u⟩:=grid (fun i=>gr (10*i)) (gr0.le.trans p.le) 200000 h
   --> i : ℕ;  n : i < 200000;  l : gr (10 * i) ≤ r;  u : r ≤ gr (10 * (i + 1))
   have w:ww r≤ ww (gr (10*i)):=sum_le_sum fun k h=>mul_le_mul_of_nonneg_left (ovm (K k h).1 (K k h).1 (gr0.ge.trans (grm (Nat.zero_le _))) l) (K k h).2.1
   have:=a i n
   --> this : gr (10 * (i + 1)) * ww (gr (10 * i)) ≤ 1
   rcases le_total 0 (ww r) with z|z <;> nlinarith
 --> h : gr (10 * 200000) ≤ r
 · refine le_of_mul_le_mul_right (le_trans ?_ ((b.trans h).trans (one_mul r).ge)) p
   --> ⊢ ww r * r * r ≤ ∑ k ∈ range 26, kc k * √(π / (kt k + kt k)) ^ 3 / (kt k * kt k / (kt k + kt k))
   simp only [ww,sum_mul,ov];refine sum_le_sum fun k h=>?_
   --> k : ℕ;  h : k ∈ range 26
   --> ⊢ kc k * (√(π / (kt k + kt k)) ^ 3 * rexp (-(kt k * kt k / (kt k + kt k)) * r ^ 2)) * r * r ≤ …
   obtain ⟨t,c,-⟩:=K k h
   --> t : 0 < kt k;  c : 0 ≤ kc k
   rw [le_div_iff₀ (by positivity)];generalize kt k*kt k/(kt k+kt k)=q
   --> q : ℝ
   --> ⊢ kc k * (√(π / (kt k + kt k)) ^ 3 * rexp (-q * r ^ 2)) * r * r * q ≤ kc k * √(π / (kt k + kt k)) ^ 3
   have:q*r^2*exp (-q*r^2)≤ 1:=by rw [neg_mul,exp_neg,mul_inv_le_iff₀ (exp_pos _)];/-> ⊢ q * r ^ 2 ≤ 1 * rexp (q * r ^ 2) -/ linarith [add_one_le_exp (q*r^2)]
   linarith [mul_le_mul_of_nonneg_left this (by positivity:0≤ kc k*√(π/(kt k+kt k))^3)]
lemma rad (F:Facts) {A r} (hA:A<9) (p:0<r):Z A/r≤ ff A r/r+(fd A r/2-ff A r^2/2+vv A r+cc A+if r<R A then mm else 0) := by
 obtain ⟨-,-,-,K,⟨m,H⟩,⟨a,b⟩,-⟩:=F
 --> K : ∀ k < 26, 0 < kt k ∧ 0 ≤ kc k ∧ ∀ l < 8, 0 < cb k l ∧ ∀ A < 9, 0 ≤ ca k A l;  m : 0 ≤ mm
 --> H : ∀ A < 9, 0 < R A ∧ 0 ≤ cc A ∧ Z A ≤ 10000 * cc A ∧ ∀ B < 9, A = B ∨ (R A + R B) ^ 2 ≤ dn A B
 --> a : 10000 ≤ gr 930000
 --> b : ∀ i < 930000, ∀ A < 9, Z A ≤ ck A (gr i) (gr (i + 1)) (lo A (gr i) (gr (i + 1)) (vt A (i / 10 + 1)))
 obtain ⟨R0,c0,zc,-⟩:=H A hA
 --> R0 : 0 < R A;  c0 : 0 ≤ cc A;  zc : Z A ≤ 10000 * cc A
 simp only [←mem_range] at K
 --> K : ∀ k ∈ range 26, 0 < kt k ∧ 0 ≤ kc k ∧ ∀ l ∈ range 8, 0 < cb k l ∧ ∀ A ∈ range 9, 0 ≤ ca k A l
 rw [div_add' _ _ _ p.ne',div_le_div_iff_of_pos_right p]
 --> ⊢ Z A ≤ ff A r + (fd A r / 2 - ff A r ^ 2 / 2 + vv A r + cc A + if r < R A then mm else 0) * r
 by_cases h:r<gr 930000
 --> h : r < gr 930000
 · obtain ⟨i,n,l,u⟩:=grid gr (gr0.le.trans p.le) _ h
   --> i : ℕ;  n : i < 930000;  l : gr i ≤ r;  u : r ≤ gr (i + 1)
   refine (b i n A hA).trans ?_
   --> ⊢ ck A (gr i) (gr (i + 1)) (lo A (gr i) (gr (i + 1)) (vt A (i / 10 + 1))) ≤ …
   have v:vt A (i/10+1)≤ vv A r:=sum_le_sum fun k h=>mul_le_mul_of_nonneg_left (sum_le_sum fun j g=>mul_le_mul_of_nonneg_left (ovm (K k h).1 ((K k h).2.2 j g).1 p.le (u.trans (grm (by omega)))) (((K k h).2.2 j g).2 A (mem_range.2 hA))) (K k h).2.1
   generalize gr i=x at *;generalize gr (i+1)=y at *
   --> x : ℝ;  l : x ≤ r;  y : ℝ;  u : r ≤ y  ⊢ ck A x y (lo A x y (vt A (i / 10 + 1))) ≤ …
   have bt (c:ℝ) {x y z:ℝ} (h:x≤ y) (k:y≤ z):min (c*z) (c*x)≤ c*y∧c*y≤ max (c*z) (c*x):=by
    rcases le_total 0 c with s|s
    --> s : 0 ≤ c
    · exact ⟨min_le_of_right_le (by gcongr),le_max_of_le_left (by gcongr)⟩
    --> s : c ≤ 0
    · exact ⟨min_le_of_left_le (mul_le_mul_of_nonpos_left k s),le_max_of_le_right (mul_le_mul_of_nonpos_left h s)⟩
   have t (n:ℕ) {x y} (h:x≤ y):tt A y^n≤ tt A x^n:=by unfold tt;/-> ⊢ max (1 - y / R A) 0 ^ n ≤ max (1 - x / R A) 0 ^ n -/ gcongr
   have f1:fl A x y≤ ff A r:=sum_le_sum fun k _=>(bt _ (t _ u) (t _ l)).1
   have f2:ff A r≤ fu A x y:=sum_le_sum fun k _=>(bt _ (t _ u) (t _ l)).2
   have f3:dl A x y≤ fd A r:=sum_le_sum fun k _=>(bt _ (t _ u) (t _ l)).1
   have f4:ff A r^2≤ max (fl A x y^2) (fu A x y^2):=(le_total 0 (ff A r)).elim (fun h=>le_max_of_le_right (by gcongr)) fun h=>le_max_of_le_left (by nlinarith only [h,f1])
   have f5:(if y<R A then mm else 0)≤ if r<R A then mm else 0:=by split_ifs <;> linarith
   refine add_le_add f1 ?_
   --> ⊢ min (x * lo A x y (vt A (i / 10 + 1))) (y * lo A x y (vt A (i / 10 + 1))) ≤ …
   rw [min_comm,mul_comm x,mul_comm y];refine (bt _ l u).1.trans (mul_le_mul_of_nonneg_right ?_ p.le)
   --> ⊢ lo A x y (vt A (i / 10 + 1)) ≤ fd A r / 2 - ff A r ^ 2 / 2 + vv A r + cc A + if r < R A then mm else 0
   unfold lo;/-> ⊢ (dl A x y / 2 - max (fl A x y ^ 2) (fu A x y ^ 2) / 2 + vt A (i / 10 + 1) + cc A + if y < R A then mm else 0) ≤ … -/ linarith
 --> h : ¬r < gr 930000
 · have q:R A≤ 10000:=by
    have k:(A+1)%9<9:=by omega
    have d:dn A ((A+1)%9)≤ 100:=by clear *-hA;interval_cases A <;> norm_num [dn,X,sum_range_succ]
    have e:=((H A hA).2.2.2 _ k).resolve_left (by omega)
    --> e : (R A + R ((A + 1) % 9)) ^ 2 ≤ dn A ((A + 1) % 9)
    nlinarith only [d,e,(H _ k).1,R0]
   obtain ⟨x,y⟩:=fz (r:=r) R0 (by linarith)
   --> x : ff A r = 0;  y : fd A r = 0
   have v:0≤ vv A r:=sum_nonneg fun k h=>mul_nonneg (K k h).2.1 (sum_nonneg fun j g=>mul_nonneg (((K k h).2.2 j g).2 A (mem_range.2 hA)) (by unfold ov;/-> k : ℕ;  h : k ∈ range 26;  j : ℕ;  g : j ∈ range 8  ⊢ 0 ≤ √(π / (kt k + cb k j)) ^ 3 * rexp (-(kt k * cb k j / (kt k + cb k j)) * r ^ 2) -/ positivity))
   rw [x,y,if_neg (by linarith)];/-> ⊢ Z A ≤ 0 + (0 / 2 - 0 ^ 2 / 2 + vv A r + cc A + 0) * r -/ nlinarith
lemma one (F:Facts) (y:Space) (p:∀A,0<‖y-XX A‖) (u:ℝ) (d:Fin 3→ℝ):
 (∑A∈range 9,Z A/‖y-XX A‖-∑A∈range 9,vv A ‖y-XX A‖-(mm+∑A∈range 9,cc A))*u^2≤ ∑k,d k^2/2+∑A∈range 9,1/2*∑k,(DD A (y k-XX A k) ‖y-XX A‖*u^2+FF A (y k-XX A k) ‖y-XX A‖*(2*u*d k)) := by
 obtain ⟨m,H⟩:=F.2.2.2.2.1
 --> m : 0 ≤ mm
 --> H : ∀ A < 9, 0 < R A ∧ 0 ≤ cc A ∧ Z A ≤ 10000 * cc A ∧ ∀ B < 9, A = B ∨ (R A + R B) ^ 2 ≤ dn A B
 simp only [←mem_range] at H
 --> H : ∀ A ∈ range 9, 0 < R A ∧ 0 ≤ cc A ∧ Z A ≤ 10000 * cc A ∧ ∀ B ∈ range 9, A = B ∨ (R A + R B) ^ 2 ≤ dn A B
 let W:=∑k,d k^2/2+mm*u^2
 have a:∑A∈range 9,(if ‖y-XX A‖<R A then W else 0)≤ W:=by
  rw [←sum_filter,sum_const,nsmul_eq_mul];refine mul_le_of_le_one_left (by positivity) (Nat.cast_le_one.2 (card_le_one.2 fun A a B b=>?_))
  --> A : ℕ;  a : A ∈ {a ∈ range 9 | ‖y - XX a‖ < R a};  B : ℕ;  b : B ∈ {a ∈ range 9 | ‖y - XX a‖ < R a}
  --> ⊢ A = B
  rw [mem_filter] at a b
  --> a : A ∈ range 9 ∧ ‖y - XX A‖ < R A;  b : B ∈ range 9 ∧ ‖y - XX B‖ < R B
  refine ((H A a.1).2.2.2 B b.1).resolve_right (not_le.2 ?_)
  --> ⊢ dn A B < (R A + R B) ^ 2
  rw [dnE];gcongr;have:=dist_triangle_left (XX A) (XX B) y;simp only [dist_eq_norm] at this;/-> this : ‖XX A - XX B‖ ≤ ‖y - XX A‖ + ‖y - XX B‖  ⊢ ‖XX A - XX B‖ < R A + R B -/ linarith [a.2,b.2]
 have b A (h:A∈range 9):(Z A/‖y-XX A‖-vv A ‖y-XX A‖-cc A)*u^2≤ (if ‖y-XX A‖<R A then W else 0)+1/2*∑k,(DD A (y k-XX A k) ‖y-XX A‖*u^2+FF A (y k-XX A k) ‖y-XX A‖*(2*u*d k)):=by
  have q:=mul_le_mul_of_nonneg_right (rad F (mem_range.1 h) (p A)) (sq_nonneg u)
  --> q : Z A / ‖y - XX A‖ * u ^ 2 ≤ (ff A ‖y - XX A‖ / ‖y - XX A‖ + (fd A ‖y - XX A‖ / 2 - ff A ‖y - XX A‖ ^ 2 / 2 + vv A ‖y - XX A‖ + cc A + if ‖y - XX A‖ < R A then mm else 0)) * u ^ 2
  have n:∑k,((y k-XX A k)/‖y-XX A‖)^2=1:=by simp only [div_pow,←sum_div,←ns];/-> ⊢ ‖y - XX A‖ ^ 2 / ‖y - XX A‖ ^ 2 = 1 -/ exact div_self (pow_pos (p A) 2).ne'
  generalize ‖y-XX A‖=r at *
  --> r : ℝ
  --> q : Z A / r * u ^ 2 ≤ (ff A r / r + (fd A r / 2 - ff A r ^ 2 / 2 + vv A r + cc A + if r < R A then mm else 0)) * u ^ 2
  --> n : ∑ k, ((y.ofLp k - (XX A).ofLp k) / r) ^ 2 = 1
  --> ⊢ (Z A / r - vv A r - cc A) * u ^ 2 ≤ (if r < R A then W else 0) + 1 / 2 * ∑ k, (DD A (y.ofLp k - (XX A).ofLp k) r * u ^ 2 + FF A (y.ofLp k - (XX A).ofLp k) r * (2 * u * d k))
  split_ifs at q ⊢ with l
  --> l : r < R A
  --> q : Z A / r * u ^ 2 ≤ (ff A r / r + (fd A r / 2 - ff A r ^ 2 / 2 + vv A r + cc A + mm)) * u ^ 2
  --> ⊢ (Z A / r - vv A r - cc A) * u ^ 2 ≤ W + …
  · have s:0≤ ∑k,(d k+(y k-XX A k)/r*ff A r*u)^2:=by positivity
    simp only [W,DD,FF,Fin.sum_univ_three] at n s ⊢
    --> n : ((y.ofLp 0 - (XX A).ofLp 0) / r) ^ 2 + ((y.ofLp 1 - (XX A).ofLp 1) / r) ^ 2 + ((y.ofLp 2 - (XX A).ofLp 2) / r) ^ 2 = 1
    --> s : 0 ≤ (d 0 + (y.ofLp 0 - (XX A).ofLp 0) / r * ff A r * u) ^ 2 + (d 1 + (y.ofLp 1 - (XX A).ofLp 1) / r * ff A r * u) ^ 2 + (d 2 + (y.ofLp 2 - (XX A).ofLp 2) / r * ff A r * u) ^ 2
    --> ⊢ (long)
    linear_combination q+s/2+u^2/2*(ff A r^2-fd A r+ff A r/r)*n
  --> l : ¬r < R A
  --> q : Z A / r * u ^ 2 ≤ (ff A r / r + (fd A r / 2 - ff A r ^ 2 / 2 + vv A r + cc A + 0)) * u ^ 2
  --> ⊢ (Z A / r - vv A r - cc A) * u ^ 2 ≤ 0 + …
  · obtain ⟨x,z⟩:=fz (H A h).1 (not_lt.1 l)
    --> x : ff A r = 0;  z : fd A r = 0
    simp [DD,FF,x,z] at q ⊢;/-> q : Z A / r * u ^ 2 ≤ (vv A r + cc A) * u ^ 2  ⊢ (Z A / r - vv A r - cc A) * u ^ 2 ≤ 0 -/ linarith
 have c:=sum_le_sum b
 --> c : ∑ i ∈ range 9, (Z i / ‖y - XX i‖ - vv i ‖y - XX i‖ - cc i) * u ^ 2 ≤ ∑ i ∈ range 9, ((if ‖y - XX i‖ < R i then W else 0) + 1 / 2 * ∑ k, (DD i (y.ofLp k - (XX i).ofLp k) ‖y - XX i‖ * u ^ 2 + FF i (y.ofLp k - (XX i).ofLp k) ‖y - XX i‖ * (2 * u * d k)))
 rw [sum_add_distrib,←sum_mul,sum_sub_distrib,sum_sub_distrib] at c
 --> c : (∑ x ∈ range 9, Z x / ‖y - XX x‖ - ∑ x ∈ range 9, vv x ‖y - XX x‖ - ∑ x ∈ range 9, cc x) * u ^ 2 ≤ (∑ x ∈ range 9, if ‖y - XX x‖ < R x then W else 0) + ∑ x ∈ range 9, 1 / 2 * ∑ k, (DD x (y.ofLp k - (XX x).ofLp k) ‖y - XX x‖ * u ^ 2 + FF x (y.ofLp k - (XX x).ofLp k) ‖y - XX x‖ * (2 * u * d k))
 linarith [show W=∑k,d k^2/2+mm*u^2 from rfl]
lemma gsum {ι κ} (s:Finset ι) (t:Finset κ) (c a:ι→ℝ) (A:ι→Space) (d b:κ→ℝ) (B:κ→Space) (h:∀i∈s,0<a i) (k:∀i∈t,0<b i):HI (fun z=>(∑i∈s,c i*G (a i) (A i) z)*∑j∈t,d j*G (b j) (B j) z) (∑i∈s,∑j∈t,c i*d j*ov (a i) (b j) (‖A i-B j‖^2)) :=
 (HI.s s fun i u=>HI.s t fun j v=>(Go (add_pos (h i u) (k j v)) (A i) (B j)).m (c i*d j)).c (fun z=>by rw [sum_mul_sum];sr) rfl
lemma amg {f g:Space→ℝ} {a b c} (h:HI (fun z=>f z*f z) a) (k:HI (fun z=>g z*g z) b) (l:HI (fun z=>f z*g z) c):2*c≤ a+b := by
 rw [←(l.m 2).e,←(h.add k).e];/-> ⊢ ∫ (x : Space), 2 * (f x * g x) ≤ ∫ (x : Space), f x * f x + g x * g x -/ exact integral_mono (l.m 2).i (h.add k).i fun z=>by dsimp;/-> z : Space  ⊢ 2 * (f z * g z) ≤ f z * f z + g z * g z -/ linarith [sq_nonneg (f z-g z)]
lemma ons (F:Facts) (x:Cf):2*∑i,∑A∈range 9,vv A ‖x i-XX A‖≤ ∑i,∑j,ww ‖x i-x j‖+∑k∈range 26,kc k*dd k := by
 simp only [vv,ww,sum_comm (t:=range 26)]
 --> ⊢ 2 * ∑ y ∈ range 26, ∑ x_1, ∑ x_2 ∈ range 9, kc y * ∑ l ∈ range 8, ca y x_2 l * ov (kt y) (cb y l) (‖x x_1 - XX x_2‖ ^ 2) ≤ ∑ y ∈ range 26, ∑ x_1, ∑ x_2, kc y * ov (kt y) (kt y) (‖x x_1 - x x_2‖ ^ 2) + ∑ k ∈ range 26, kc k * dd k
 rw [mul_sum,←sum_add_distrib];refine sum_le_sum fun k h=>?_
 --> k : ℕ;  h : k ∈ range 26
 --> ⊢ 2 * ∑ x_1, ∑ x_2 ∈ range 9, kc k * ∑ l ∈ range 8, ca k x_2 l * ov (kt k) (cb k l) (‖x x_1 - XX x_2‖ ^ 2) ≤ ∑ x_1, ∑ x_2, kc k * ov (kt k) (kt k) (‖x x_1 - x x_2‖ ^ 2) + kc k * dd k
 obtain ⟨t,c,b⟩:=F.2.2.2.1 k (mem_range.1 h)
 --> t : 0 < kt k;  c : 0 ≤ kc k;  b : ∀ l < 8, 0 < cb k l ∧ ∀ A < 9, 0 ≤ ca k A l
 have p (i:Fin 32) (_:i∈univ):=t
 --> p : ∀ i ∈ univ, 0 < kt k
 have q (j:ℕ×ℕ) (h:j∈range 9×ˢrange 8):=(b j.2 (mem_range.1 (mem_product.1 h).2)).1
 --> q : ∀ j ∈ range 9 ×ˢ range 8, 0 < cb k j.2
 have:=amg (gsum _ _ (fun _=>1) _ x (fun _=>1) _ x p p) (gsum _ _ (fun j=>ca k j.1 j.2) _ (fun j=>XX j.1) (fun j=>ca k j.1 j.2) _ (fun j=>XX j.1) q q) (gsum _ _ _ _ _ _ _ _ p q)
 --> this : 2 * ∑ i, ∑ j ∈ range 9 ×ˢ range 8, 1 * ca k j.1 j.2 * ov (kt k) (cb k j.2) (‖x i - XX j.1‖ ^ 2) ≤ ∑ i, ∑ j, 1 * 1 * ov (kt k) (kt k) (‖x i - x j‖ ^ 2) + ∑ i ∈ range 9 ×ˢ range 8, ∑ j ∈ range 9 ×ˢ range 8, ca k i.1 i.2 * ca k j.1 j.2 * ov (cb k i.2) (cb k j.2) (‖XX i.1 - XX j.1‖ ^ 2)
 simp only [sum_product,one_mul,←dnE] at this
 --> this : 2 * ∑ x_1, ∑ x_2 ∈ range 9, ∑ x_3 ∈ range 8, ca k x_2 x_3 * ov (kt k) (cb k x_3) (‖x x_1 - XX x_2‖ ^ 2) ≤ ∑ x_1, ∑ x_2, ov (kt k) (kt k) (‖x x_1 - x x_2‖ ^ 2) + ∑ x ∈ range 9, ∑ x_1 ∈ range 8, ∑ x_2 ∈ range 9, ∑ x_3 ∈ range 8, ca k x x_1 * ca k x_2 x_3 * ov (cb k x_1) (cb k x_3) (dn x x_2)
 simp only [←mul_sum,dd];/-> ⊢ 2 * (kc k * ∑ i, ∑ i_1 ∈ range 9, ∑ l ∈ range 8, ca k i_1 l * ov (kt k) (cb k l) (‖x i - XX i_1‖ ^ 2)) ≤ kc k * ∑ i, ∑ i_1, ov (kt k) (kt k) (‖x i - x i_1‖ ^ 2) + kc k * ∑ A ∈ range 9, ∑ l ∈ range 8, ∑ B ∈ range 9, ∑ j ∈ range 8, ca k A l * ca k B j * ov (cb k l) (cb k j) (dn A B) -/ linarith [mul_le_mul_of_nonneg_left this c]
lemma lower (F:Facts) {f} (h:Mo.IsState f): -483.233≤ Mo.energy f := by
 obtain ⟨d,s,-,n⟩:=h
 --> d : ContDiff ℝ (↑⊤) f;  s : HasCompactSupport f;  n : ∫ (x : Fin 32 → Space), f x ^ 2 = 1
 have d2:=d.pow 2;have c:=d2.continuous;have s2:=sqS s;have:=d.continuous_fderiv (by simp)
 --> d2 : ContDiff ℝ ↑⊤ fun x => f x ^ 2;  c : Continuous fun x => f x ^ 2
 --> s2 : HasCompactSupport fun x => f x ^ 2;  this : Continuous (fderiv ℝ f)
 have N:=HI.mk (c.integrable_of_hasCompactSupport s2) n
 --> N : HI (fun x => f x ^ 2) 1
 have V:=potI N (fun i j h=>HI.mk (I2 c s2 h) rfl) fun i A=>HI.mk (I1 c s2 i (XX A)) rfl
 --> V : HI (fun x => Mo.potential x * f x ^ 2) (∑ i, ((∑ j < i, ∫ (x : Cf), f x ^ 2 / ‖x i - x j‖) - ∑ A ∈ range 9, Z A * ∫ (x : Cf), f x ^ 2 / ‖x i - XX A‖) + nr * 1)
 have K:Integrable fun x=>kinetic Mo.mass f x:=by
  simp only [kin];/-> ⊢ Integrable (fun x => ∑ i, ∑ k, (fderiv ℝ f x) (ee i k) ^ 2 / 2) volume -/ exact integrable_finset_sum _ fun i _=>integrable_finset_sum _ fun k _=>(Continuous.integrable_of_hasCompactSupport (by fun_prop) (sqS (s.fderiv_apply ℝ _))).div_const _
 have E:HI (fun x=>kinetic Mo.mass f x+Mo.potential x*f x^2) (Mo.energy f):=⟨K.add V.i,rfl⟩
 have B:=E.add (HI.s univ fun i _=>HI.s (range 9) fun A h=>(HI.s univ fun k _=>ibp d2 s2 i k A (F.2.2.2.2.1.2 A (mem_range.1 h)).1).m (1/2))
 --> B : HI (fun x => kinetic Mo.mass f x + Mo.potential x * f x ^ 2 + ∑ i, ∑ i_1 ∈ range 9, 1 / 2 * ∑ i_2, (DD i_1 ((x i).ofLp i_2 - (XX i_1).ofLp i_2) ‖x i - XX i_1‖ * f x ^ 2 + FF i_1 ((x i).ofLp i_2 - (XX i_1).ofLp i_2) ‖x i - XX i_1‖ * (fderiv ℝ (fun x => f x ^ 2) x) (ee i i_2))) (Mo.energy f + ∑ i, ∑ i ∈ range 9, 1 / 2 * ∑ i, 0)
 have D x w:fderiv ℝ (fun x=>f x^2) x w=2*f x*fderiv ℝ f x w:=by rw [((d.differentiable (by simp) x).hasFDerivAt.pow 2).fderiv];/-> ⊢ ((2 • f x ^ (2 - 1)) • fderiv ℝ f x) w = 2 * f x * (fderiv ℝ f x) w -/ simp
 have L:=integral_mono_ae (N.m (-483.233)).i B.i (by
  --> ⊢ (fun x => -483.233 * f x ^ 2) ≤ᵐ[volume] fun x => kinetic Mo.mass f x + Mo.potential x * f x ^ 2 + ∑ i, ∑ i_1 ∈ range 9, 1 / 2 * ∑ i_2, (DD i_1 ((x i).ofLp i_2 - (XX i_1).ofLp i_2) ‖x i - XX i_1‖ * f x ^ 2 + FF i_1 ((x i).ofLp i_2 - (XX i_1).ofLp i_2) ‖x i - XX i_1‖ * (fderiv ℝ (fun x => f x ^ 2) x) (ee i i_2))
  filter_upwards [ae_all_iff.2 fun i=>ae_all_iff.2 fun A=>an1 i (XX A),ae_all_iff.2 fun i=>ae_all_iff.2 fun j=>eventually_imp_distrib_left.2 (an2 i j)] with x p q
  --> x : Fin 32 → Space;  p : ∀ (i : Fin 32) (i_1 : ℕ), 0 < ‖x i - XX i_1‖
  --> q : ∀ (i i_1 : Fin 32), i_1 ≠ i → 0 < ‖x i - x i_1‖  ⊢ -483.233 * f x ^ 2 ≤ …
  have a:=sum_le_sum (s:=univ) fun i _=>one F (x i) (p i) (f x) fun k=>fderiv ℝ f x (ee i k)
  --> a : ∑ i, (∑ A ∈ range 9, Z A / ‖x i - XX A‖ - ∑ A ∈ range 9, vv A ‖x i - XX A‖ - (mm + ∑ A ∈ range 9, cc A)) * f x ^ 2 ≤ ∑ i, (∑ k, (fderiv ℝ f x) (ee i k) ^ 2 / 2 + ∑ A ∈ range 9, 1 / 2 * ∑ k, (DD A ((x i).ofLp k - (XX A).ofLp k) ‖x i - XX A‖ * f x ^ 2 + FF A ((x i).ofLp k - (XX A).ofLp k) ‖x i - XX A‖ * (2 * f x * (fderiv ℝ f x) (ee i k))))
  rw [sum_add_distrib,←sum_mul] at a
  --> a : (∑ i, …) * f x ^ 2 ≤ ∑ x_1, ∑ k, (fderiv ℝ f x) (ee x_1 k) ^ 2 / 2 + ∑ x_1, ∑ A ∈ range 9, 1 / 2 * ∑ k, (DD A ((x x_1).ofLp k - (XX A).ofLp k) ‖x x_1 - XX A‖ * f x ^ 2 + FF A ((x x_1).ofLp k - (XX A).ofLp k) ‖x x_1 - XX A‖ * (2 * f x * (fderiv ℝ f x) (ee x_1 k)))
  have b: -483.233≤ Mo.potential x+∑i,(∑A∈range 9,Z A/‖x i-XX A‖-∑A∈range 9,vv A ‖x i-XX A‖-(mm+∑A∈range 9,cc A)):=by
   have t:=tri (fun i j=>ww ‖x i-x j‖) fun i j=>by rw [norm_sub_rev]
   --> t : ∑ i, ∑ j, ww ‖x i - x j‖ = 2 * ∑ i, ∑ j < i, ww ‖x i - x j‖ + ∑ i, ww ‖x i - x i‖
   have w:=sum_le_sum (s:=univ) fun i _=>sum_le_sum (s:=Iio i) fun j h=>wle F (q i j (mem_Iio.1 h).ne)
   --> w : ∑ i, ∑ i_1 < i, ww ‖x i - x i_1‖ ≤ ∑ i, ∑ i_1 < i, 1 / ‖x i - x i_1‖
   simp only [pot,sum_sub_distrib,sub_self,norm_zero,sum_const,card_univ,Fintype.card_fin,nsmul_eq_mul,Nat.cast_ofNat] at t ⊢
   --> t : ∑ i, ∑ j, ww ‖x i - x j‖ = 2 * ∑ i, ∑ j < i, ww ‖x i - x j‖ + 32 * ww 0
   --> ⊢ -483.233 ≤ ∑ x_1, ∑ j < x_1, 1 / ‖x x_1 - x j‖ - ∑ x_1, ∑ A ∈ range 9, Z A / ‖x x_1 - XX A‖ + nr + (∑ x_1, ∑ A ∈ range 9, Z A / ‖x x_1 - XX A‖ - ∑ x_1, ∑ A ∈ range 9, vv A ‖x x_1 - XX A‖ - 32 * (mm + ∑ A ∈ range 9, cc A))
   linarith only [t,w,ons F x,F.2.2.2.2.2.2.2.1]
  simp only [D,kin];/-> ⊢ -483.233 * f x ^ 2 ≤ ∑ i, ∑ k, (fderiv ℝ f x) (ee i k) ^ 2 / 2 + Mo.potential x * f x ^ 2 + ∑ x_1, ∑ x_2 ∈ range 9, 1 / 2 * ∑ x_3, (DD x_2 ((x x_1).ofLp x_3 - (XX x_2).ofLp x_3) ‖x x_1 - XX x_2‖ * f x ^ 2 + FF x_2 ((x x_1).ofLp x_3 - (XX x_2).ofLp x_3) ‖x x_1 - XX x_2‖ * (2 * f x * (fderiv ℝ f x) (ee x_1 x_3))) -/ linarith only [a,mul_le_mul_of_nonneg_right b (sq_nonneg (f x))])
 --> L : ∫ (x : Fin 32 → Space), -483.233 * f x ^ 2 ≤ ∫ (x : Fin 32 → Space), kinetic Mo.mass f x + Mo.potential x * f x ^ 2 + ∑ i, ∑ i_1 ∈ range 9, 1 / 2 * ∑ i_2, (DD i_1 ((x i).ofLp i_2 - (XX i_1).ofLp i_2) ‖x i - XX i_1‖ * f x ^ 2 + FF i_1 ((x i).ofLp i_2 - (XX i_1).ofLp i_2) ‖x i - XX i_1‖ * (fderiv ℝ (fun x => f x ^ 2) x) (ee i i_2))
 rw [(N.m _).e,B.e] at L;/-> L : -483.233 * 1 ≤ Mo.energy f + ∑ i, ∑ i ∈ range 9, 1 / 2 * ∑ i, 0 -/ simpa using L
theorem main : Facts → Claim (-483.233) ∧ ¬Claim (-206.789) := by
 intro F
 --> F : Facts
 obtain ⟨n,t,v,a,b,c,d,e⟩:=trial F
 --> n t v : ℝ;  a : HI (fun x => SL (lc bg) x ^ 2) n;  b : HI (kinetic Mo.mass (SL (lc bg))) t
 --> c : HI (fun x => Mo.potential x * SL (lc bg) x ^ 2) v;  d : 0 < n;  e : t + v < -206.789 * n
 obtain ⟨g,s,l⟩:=cut SLd (SLp _) a b c d e
 --> g : (Fin 32 → Space) → ℝ;  s : Mo.IsState g;  l : Mo.energy g < -206.789
 have B:∀y∈Mo.energy '' {f|Mo.IsState f}, -483.233≤y:=by rintro _ ⟨f,h,rfl⟩;/-> f : (Fin 32 → Space) → ℝ;  h : f ∈ {f | Mo.IsState f}  ⊢ -483.233 ≤ Mo.energy f -/ exact lower F h
 exact ⟨le_csInf ⟨_,g,s,rfl⟩ B,not_le.2 ((csInf_le ⟨_,B⟩ ⟨g,s,rfl⟩).trans_lt l)⟩
```
